# Energy of BH₃³⁺ in a planar arrangement: bounds proved in Lean

## Problem

I want rigorous lower and upper bounds on the ground-state energy of BH₃³⁺ in a planar arrangement, in hartree. It has 5 electrons, whose total spin is free. The Hamiltonian is the nonrelativistic Coulomb one, with fixed point nuclei, and the energy includes their repulsion. The Lean file below gives their positions in bohr.

## Result

The exact value is between -47.1316 and -23.8689. The bounds differ by 49% of the size of the lower one.

## The claim in Lean 4

```lean
import Mathlib

open MeasureTheory

abbrev Space := EuclideanSpace ℝ (Fin 3)

/-- `N` quantum particles: their masses, their potential energy, and a condition on their wave function. -/
structure Particles (N : ℕ) where
  mass : Fin N → ℝ
  potential : (Fin N → Space) → ℝ
  Allowed : ((Fin N → Space) → ℝ) → Prop

def Particles.IsState {N : ℕ} (S : Particles N) (ψ : (Fin N → Space) → ℝ) : Prop :=
  ContDiff ℝ (⊤ : ℕ∞) ψ ∧ HasCompactSupport ψ ∧ S.Allowed ψ ∧ ∫ x, ψ x ^ 2 = 1

noncomputable def kinetic {N : ℕ} (mass : Fin N → ℝ) (ψ : (Fin N → Space) → ℝ)
    (x : Fin N → Space) : ℝ :=
  ∑ i, ∑ k, fderiv ℝ ψ x (Pi.single i (EuclideanSpace.single k 1)) ^ 2 / (2 * mass i)

noncomputable def Particles.energy {N : ℕ} (S : Particles N) (ψ : (Fin N → Space) → ℝ) : ℝ :=
  ∫ x, (kinetic S.mass ψ x + S.potential x * ψ x ^ 2)

noncomputable def Particles.groundEnergy {N : ℕ} (S : Particles N) : ℝ :=
  sInf (S.energy '' {ψ | S.IsState ψ})

/-- The Pauli principle for electrons, of which the first `up` have spin up and the rest spin down. -/
def Pauli {N : ℕ} (up : ℕ) (ψ : (Fin N → Space) → ℝ) : Prop :=
  ∀ i j : Fin N, i ≠ j → (i.val < up ↔ j.val < up) → ∀ x, ψ (x ∘ Equiv.swap i j) = -ψ x

/-- The Coulomb energy of electrons at `x`, among nuclei given as (charge, position). -/
noncomputable def coulomb {N : ℕ} (nuclei : List (ℝ × Space)) (x : Fin N → Space) : ℝ :=
  ∑ i, ((∑ j ∈ Finset.Iio i, 1 / ‖x i - x j‖) - (nuclei.map fun n => n.1 / ‖x i - n.2‖).sum)

/-- The Coulomb repulsion of the nuclei, with each pair counted once. -/
noncomputable def nuclearRepulsion : List (ℝ × Space) → ℝ
  | [] => 0
  | n :: rest => (rest.map fun m => n.1 * m.1 / ‖n.2 - m.2‖).sum + nuclearRepulsion rest

/-- `N` electrons, `up` of them with spin up, among fixed nuclei. -/
noncomputable def molecule (N up : ℕ) (nuclei : List (ℝ × Space)) : Particles N where
  mass _ := 1
  potential x := coulomb nuclei x + nuclearRepulsion nuclei
  Allowed := Pauli up

/-- The same particles, with a further condition on their wave function. -/
def Particles.restrict {N : ℕ} (S : Particles N) (P : ((Fin N → Space) → ℝ) → Prop) : Particles N :=
  { S with Allowed := fun ψ => S.Allowed ψ ∧ P ψ }

/-- The same particles, with `V` added to their potential energy. -/
def Particles.perturb {N : ℕ} (S : Particles N) (V : (Fin N → Space) → ℝ) : Particles N :=
  { S with potential := fun x => S.potential x + V x }

/-- The energy levels, by the min-max principle. They are counted from 0, with multiplicity. -/
noncomputable def Particles.level {N : ℕ} (S : Particles N) (k : ℕ) : ℝ :=
  sInf {E | ∃ ψ : Fin (k + 1) → (Fin N → Space) → ℝ, ∀ c : Fin (k + 1) → ℝ, ∑ a, c a ^ 2 = 1 →
    S.IsState (∑ a, c a • ψ a) ∧ S.energy (∑ a, c a • ψ a) ≤ E}

noncomputable def mean {N : ℕ} (f ψ : (Fin N → Space) → ℝ) : ℝ :=
  ∫ x, f x * ψ x ^ 2

/-- The value of `A` in the ground state, or its least value if there are several: the lower limit of
`A ψ` as the energy of `ψ` tends to the lowest. -/
noncomputable def Particles.groundValue {N : ℕ} (S : Particles N) (A : ((Fin N → Space) → ℝ) → ℝ) : ℝ :=
  sSup {a | ∃ ε > 0, ∀ ψ, S.IsState ψ → S.energy ψ ≤ S.groundEnergy + ε → a ≤ A ψ}

noncomputable def nuclei : List (ℝ × Space) :=
  [(5, !₂[0.286, 0.973, 0]), (1, !₂[-1.444, 0.214, 0]), (1, !₂[-0.65, -1.747, 0]),
   (1, !₂[0.665, -3.333, 0])]

noncomputable def quantity : ℝ :=
  (molecule 5 3 nuclei).groundEnergy

def Claim (bound : ℝ) : Prop :=
  bound ≤ quantity
```

## Numerical facts

These assertions were checked in ball arithmetic. The proof assumes them, as the proposition `Facts` about exact real numbers, with their definitions in the namespace `Numerics`. A body of `...` stands for an array in the certificate.

```python
def size() -> Nat: ...
def co(a: Nat) -> Real: ...
def al(a: Nat, i: Nat) -> Real: ...
def ce(a: Nat, i: Nat, k: Nat) -> Real: ...
def pm(i: Nat, j: Nat, a: Nat) -> Nat: ...
def sw(i: Nat, j: Nat, l: Nat) -> Nat:
    return j if l == i else (i if l == j else l)
def cb(v: Real, d: Real) -> Real:
    return 2/sqrt(pi)*(boys(0,d/v)/sqrt(v))
def pp(a: Nat, b: Nat, i: Nat) -> Real:
    return al(a,i)+al(b,i)
def pc(a: Nat, b: Nat, i: Nat, k: Nat) -> Real:
    return al(a,i)/pp(a,b,i)*ce(a,i,k)+al(b,i)/pp(a,b,i)*ce(b,i,k)
def nu(a: Nat, b: Nat, i: Nat, x: Real, y: Real) -> Real:
    return cb(1/pp(a,b,i),(pc(a,b,i,0)-x)**2+(pc(a,b,i,1)-y)**2+pc(a,b,i,2)**2)
def ov(a: Nat, b: Nat) -> Real:
    return prod(exp(-(al(a,i)*al(b,i)/pp(a,b,i))*sum((ce(a,i,k)-ce(b,i,k))**2 for k in range(3))) for i in range(5))*prod(sqrt(pi/pp(a,b,i))**3 for i in range(5))
def ki(a: Nat, b: Nat) -> Real:
    return sum(2*al(a,i)*al(b,i)*(1/(2*pp(a,b,i))+(pc(a,b,i,k)-ce(a,i,k))*(pc(a,b,i,k)-ce(b,i,k))) for i in range(5) for k in range(3))
def po(a: Nat, b: Nat) -> Real:
    return sum(sum((cb(1/pp(a,b,i)+1/pp(a,b,j),sum((pc(a,b,i,k)-pc(a,b,j,k))**2 for k in range(3))) if j<i else 0) for j in range(5))-(5*nu(a,b,i,0.286,0.973)+(nu(a,b,i,-1.444,0.214)+(nu(a,b,i,-0.65,-1.747)+nu(a,b,i,0.665,-3.333)))) for i in range(5))
assert all(0<al(a,i) for a in range(size()) for i in range(5))
assert all(i==j or (i<3 and 3<=j) or (j<3 and 3<=i) or (pm(i,j,a)<size() and pm(i,j,pm(i,j,a))==a and co(pm(i,j,a))== -co(a) and all(al(pm(i,j,a),l)==al(a,sw(i,j,l)) and all(ce(pm(i,j,a),l,k)==ce(a,sw(i,j,l),k) for k in range(3)) for l in range(5))) for i in range(5) for j in range(5) for a in range(size()))
NN = sum(co(a)*co(b)*ov(a,b) for a in range(size()) for b in range(size()))
EE = sum(co(a)*co(b)*(ov(a,b)*(ki(a,b)+po(a,b))) for a in range(size()) for b in range(size()))
assert 0<NN
assert show(EE/NN) < -30.6109
```

The certificate's arrays, by value or by size: size = 1536; co: 1536; al: 1536 × 5; ce: 1536 × 5 × 3; pm: 5 × 5 × 1536.

The calls to `show` printed:

```text
[-30.61095333097523938587875 +/- 2.13e-24]
```

## Proof

Comments that start with `-->` or `/->` are Lean's own output: what is new in the first goal and its hypotheses before the next tactic, apart from very long entries. In them, … is a subterm that hasn't changed since that goal or hypothesis was last shown.

```lean
noncomputable section
open Real Finset Filter Topology Numerics
abbrev X := Fin 5 → Space
lemma ns (x:Space) : ‖x‖^2=∑ k,x k^2 := by simp [EuclideanSpace.norm_sq_eq]
def g (p:ℝ) (P x:Space) := exp (-p*‖x-P‖^2)
lemma gp (p P x) : g p P x=∏ k,exp (-p*(x k-P k)^2) := by
  rw [g,ns,mul_sum,exp_sum];rfl
lemma sp (f:Fin 3→ℝ→ℝ) : ∫ x:Space,∏ k,f k (x k)=∏ k,∫ t,f k t := by
  rw [←integral_fintype_prod_volume_eq_prod]
  exact (EuclideanSpace.volume_preserving_symm_measurableEquiv_toLp (Fin 3)).integral_comp' (fun x=>∏ k,f k (x k))
lemma g1 (p P:ℝ) : ∫ t,exp (-p*(t-P)^2)=√(π/p) := by
  rw [integral_sub_right_eq_self (fun t=>exp (-p*t^2)),integral_gaussian]
lemma gi (p P) : ∫ x,g p P x=√(π/p)^3 := by
  simp only [gp];rw [sp fun k t=>exp (-p*(t-P k)^2)];simp only [g1,Fin.prod_const]
def H (v t:ℝ) (y:Space) := exp (-(t/(1+v*t))*‖y‖^2)/√(1+v*t)^3
lemma step {p v t:ℝ} (hp:0<p) (hv:0≤v) (ht:0≤t) (l:ℝ) (P C) :
    ∫ x,g p P x*H v t (l•x+C)=√(π/p)^3*H (l^2/p+v) t (l•P+C) := by
  let u:=t/(1+v*t)
  have e (x) : g p P x*H v t (l•x+C)=g (p+u*l^2) ((p+u*l^2)⁻¹•(p•P-(u*l)•C)) x*(exp (-(t/(1+(l^2/p+v)*t))*‖l•P+C‖^2)/√(1+v*t)^3) := by
    unfold g H
    --> ⊢ rexp (-p * ‖x - P‖ ^ 2) * (rexp (-(t / (1 + v * t)) * ‖l • x + C‖ ^ 2) / √(1 + v * t) ^ 3) = rexp (-(p + u * l ^ 2) * ‖x - (p + u * l ^ 2)⁻¹ • (p • P - (u * l) • C)‖ ^ 2) * …
    rw [←mul_div_assoc,←mul_div_assoc,←exp_add,←exp_add];congr 2
    --> ⊢ -p * ‖x - P‖ ^ 2 + -(t / (1 + v * t)) * ‖l • x + C‖ ^ 2 = -(p + u * l ^ 2) * … + -(t / (1 + (l ^ 2 / p + v) * t)) * ‖l • P + C‖ ^ 2
    simp only [ns,mul_sum,←sum_add_distrib];congr 1;ext k
    --> k : Fin 3
    --> ⊢ -p * (x - P).ofLp k ^ 2 + -(t / (1 + v * t)) * (l • x + C).ofLp k ^ 2 = -(p + u * l ^ 2) * (x - …).ofLp k ^ 2 + -(t / (1 + (l ^ 2 / p + v) * t)) * (l • P + C).ofLp k ^ 2
    simp [u];field_simp;/-> ⊢ (-(p * (x.ofLp k - P.ofLp k) ^ 2 * (1 + t * v)) + -(t * (x.ofLp k * l + C.ofLp k) ^ 2)) * (p * (1 + t * v) + t * l ^ 2) ^ 2 * (p + t * (l ^ 2 + p * v)) = (-(t * l ^ 2) + -(p * (1 + t * v))) * (x.ofLp k * (p * (1 + t * v) + t * l ^ 2) - (p * P.ofLp k * (1 + t * v) - t * l * C.ofLp k)) ^ 2 * (p + t * (l ^ 2 + p * v)) + -(p * t * (1 + t * v) * (p * (1 + t * v) + t * l ^ 2) ^ 2 * (P.ofLp k * l + C.ofLp k) ^ 2) -/ ring
  simp only [e];rw [integral_mul_const,gi,H,show π/(p+u*l^2)=π/p*(1+v*t)/(1+(l^2/p+v)*t) by unfold u;field_simp;ring,sqrt_div (by positivity),sqrt_mul (by positivity)]
  --> ⊢ (√(π / p) * √(1 + v * t) / √(1 + (l ^ 2 / p + v) * t)) ^ 3 * (rexp (-(t / (1 + (l ^ 2 / p + v) * t)) * ‖l • P + C‖ ^ 2) / √(1 + v * t) ^ 3) = √(π / p) ^ 3 * (rexp (-(t / (1 + (l ^ 2 / p + v) * t)) * ‖l • P + C‖ ^ 2) / √(1 + (l ^ 2 / p + v) * t) ^ 3)
  field_simp
def G {n} (p:Fin n→ℝ) (P x:Fin n→Space) := ∏ i,g (p i) (P i) (x i)
def Z {n} (p:Fin n→ℝ) := ∏ i,√(π/p i)^3
lemma Zp {n} {p:Fin n→ℝ} (h:∀ i,0<p i) : 0<Z p := prod_pos fun i _=>by have:=h i;/-> this : 0 < p i  ⊢ 0 < √(π / p i) ^ 3 -/ positivity
lemma G0 {n} (p:Fin n→ℝ) (P x) : 0<G p P x := prod_pos fun _ _=>exp_pos _
def I {α} [MeasureSpace α] (f:α→ℝ) (v:ℝ) := Integrable f ∧ ∫ x,f x=v
section
variable {α:Type} [MeasureSpace α] {f h:α→ℝ} {v w:ℝ}
lemma Ip (e:∫ x,f x=v) (h:0<v) : I f v := ⟨.of_integral_ne_zero (by linarith),e⟩
lemma I.add (a:I f v) (b:I h w) : I (fun x=>f x+h x) (v+w) := ⟨a.1.add b.1,by rw [integral_add a.1 b.1,a.2,b.2]⟩
lemma I.sub (a:I f v) (b:I h w) : I (fun x=>f x-h x) (v-w) := ⟨a.1.sub b.1,by rw [integral_sub a.1 b.1,a.2,b.2]⟩
lemma I.mul (a:I f v) (c:ℝ) : I (fun x=>c*f x) (c*v) := ⟨a.1.const_mul c,by rw [integral_const_mul,a.2]⟩
lemma I.eq (a:I f v) (e:∀ x,f x=h x) (d:v=w) : I h w := by rwa [←funext e,←d]
lemma Is {ι:Type} (s:Finset ι) {f:ι→α→ℝ} {v:ι→ℝ} (h:∀ i∈s,I (f i) (v i)) : I (fun x=>∑ i∈s,f i x) (∑ i∈s,v i) := …  -- left out, as it's much like another proof
end
lemma GH {t:ℝ} (ht:0≤t) {n} (p l:Fin n→ℝ) (P) (hp:∀ i,0<p i) (C) :
    I (fun x=>G p P x*H 0 t (∑ i,l i•x i+C)) (Z p*H (∑ i,l i^2/p i) t (∑ i,l i•P i+C)) := by
  induction n generalizing C with
  --> p l : Fin 0 → ℝ;  P : Fin 0 → Space;  hp : ∀ (i : Fin 0), 0 < p i
  | zero => exact Ip (by simp [G,Z,measureReal_def,volume_pi]) (by simp [Z,H,exp_pos])
  | succ n ih =>
    --> ih : ∀ (p l : Fin n → ℝ) (P : Fin n → Space), (∀ (i : Fin n), 0 < p i) → ∀ (C : Space), I (fun x => G p P x * H 0 t (∑ i, l i • x i + C)) (Z p * H (∑ i, l i ^ 2 / p i) t (∑ i, l i • P i + C))
    --> p l : Fin (n + 1) → ℝ;  P : Fin (n + 1) → Space;  hp : ∀ (i : Fin (n + 1)), 0 < p i
    have hv:0≤∑ i:Fin n,l i.succ^2/p i.succ := sum_nonneg fun i _=>div_nonneg (sq_nonneg _) (hp _).le
    have p0:=hp 0
    --> p0 : 0 < p 0
    have z:=Zp fun i:Fin n=>hp i.succ
    --> z : 0 < Z fun i => p i.succ
    let f (x:Space×(Fin n→Space)) := G p P (Fin.cons x.1 x.2)*H 0 t (∑ i,l i•(Fin.cons x.1 x.2:Fin (n+1)→Space) i+C)
    have a (y) : I (fun x=>f (y,x)) (Z (fun i:Fin n=>p i.succ)*(g (p 0) (P 0) y*H (∑ i:Fin n,l i.succ^2/p i.succ) t (l 0•y+(∑ i:Fin n,l i.succ•P i.succ+C)))) := by
      refine ((ih (fun i=>p i.succ) (fun i=>l i.succ) (fun i=>P i.succ) (fun i=>hp _) (l 0•y+C)).mul (g (p 0) (P 0) y)).eq (fun x=>?_) ?_
      --> x : Fin n → Space
      --> ⊢ g (p 0) (P 0) y * (G (fun i => p i.succ) (fun i => P i.succ) x * H 0 t (∑ i, l i.succ • x i + (l 0 • y + C))) = f (y, x)
      · rw [add_left_comm];/-> ⊢ g (p 0) (P 0) y * (… * H 0 t (l 0 • y + (∑ i, l i.succ • x i + C))) = f (y, x) -/ simp [f,G,Fin.prod_univ_succ,Fin.sum_univ_succ,mul_assoc,add_assoc]
      --> ⊢ g (p 0) (P 0) y * ((Z fun i => p i.succ) * H (∑ i, l i.succ ^ 2 / p i.succ) t (∑ i, l i.succ • P i.succ + (l 0 • y + C))) = (Z fun i => p i.succ) * …
      · rw [add_left_comm];/-> ⊢ g (p 0) (P 0) y * ((Z fun i => p i.succ) * …) = (Z fun i => p i.succ) * (g (p 0) (P 0) y * H (∑ i, l i.succ ^ 2 / p i.succ) t (l 0 • y + (∑ i, l i.succ • P i.succ + C))) -/ ring
    have b:=((Ip (step p0 hv ht (l 0) (P 0) (∑ i:Fin n,l i.succ•P i.succ+C)) (by unfold H;positivity)).mul _).eq (fun y=>(a y).2.symm) rfl
    --> b : I (fun y => ∫ (x : Fin n → Space), (fun x => f (y, x)) x) ((Z fun i => p i.succ) * (√(π / p 0) ^ 3 * H (l 0 ^ 2 / p 0 + ∑ i, l i.succ ^ 2 / p i.succ) t (l 0 • P 0 + (∑ i, l i.succ • P i.succ + C))))
    have f0 (x) : ‖f x‖=f x := norm_of_nonneg (mul_nonneg (G0 _ _ _).le (by unfold H;/-> x : Space × (Fin n → Space)  ⊢ 0 ≤ rexp (-(t / (1 + 0 * t)) * ‖∑ i, l i • Fin.cons x.1 x.2 i + C‖ ^ 2) / √(1 + 0 * t) ^ 3 -/ positivity))
    have c:Integrable f (volume.prod volume) := (integrable_prod_iff (Continuous.aestronglyMeasurable (by simp only [f,G,Fin.prod_univ_succ,Fin.sum_univ_succ,Fin.cons_zero,Fin.cons_succ,g,H];fun_prop))).2 ⟨.of_forall fun y=>(a y).1,by simpa only [f0] using b.1⟩
    have m:=volume_preserving_piFinSuccAbove (fun _:Fin (n+1)=>Space) 0
    --> m : MeasurePreserving (⇑(MeasurableEquiv.piFinSuccAbove (fun x => Space) 0)) volume volume
    have d:I (f∘MeasurableEquiv.piFinSuccAbove (fun _:Fin (n+1)=>Space) 0) _ := ⟨m.integrable_comp_of_integrable c,(m.integral_comp' f).trans ((integral_prod f c).trans b.2)⟩
    --> d : I (f ∘ ⇑(MeasurableEquiv.piFinSuccAbove (fun x => Space) 0)) ((Z fun i => p i.succ) * (√(π / p 0) ^ 3 * H (l 0 ^ 2 / p 0 + ∑ i, l i.succ ^ 2 / p i.succ) t (l 0 • P 0 + (∑ i, l i.succ • P i.succ + C))))
    refine d.eq (fun x=>by simp [f,Fin.insertNthEquiv]) ?_
    --> ⊢ (Z fun i => p i.succ) * (√(π / p 0) ^ 3 * H (l 0 ^ 2 / p 0 + ∑ i, l i.succ ^ 2 / p i.succ) t (l 0 • P 0 + (∑ i, l i.succ • P i.succ + C))) = Z p * …
    simp only [Z,Fin.prod_univ_succ,Fin.sum_univ_succ,add_assoc];/-> ⊢ (∏ x, √(π / p x.succ) ^ 3) * … = (√(π / p 0) ^ 3 * ∏ x, √(π / p x.succ) ^ 3) * H (l 0 ^ 2 / p 0 + ∑ i, l i.succ ^ 2 / p i.succ) t (l 0 • P 0 + (∑ i, l i.succ • P i.succ + C)) -/ ring
lemma Hb {v:ℝ} (hv:0<v) (y) : ∫ t in Set.Ioi (0:ℝ),H v (t^2) y=boys 0 (‖y‖^2/v)/√v := by
  obtain ⟨w,hw,rfl⟩:∃ w:ℝ,0<w∧v=w^2:=⟨√v,by positivity,(sq_sqrt hv.le).symm⟩
  --> ⊢ ∫ (t : ℝ) in Set.Ioi 0, H (w ^ 2) (t ^ 2) y = boys 0 (‖y‖ ^ 2 / w ^ 2) / √(w ^ 2)
  rw [sqrt_sq hw.le]
  --> ⊢ ∫ (t : ℝ) in Set.Ioi 0, H (w ^ 2) (t ^ 2) y = boys 0 (‖y‖ ^ 2 / w ^ 2) / w
  let f (u:ℝ):=exp (-(‖y‖^2/w^2)*u^2)
  have d (u) := ((show Continuous f by fun_prop).integral_hasStrictDerivAt 0 u).hasDerivAt
  --> d : ∀ (u : ℝ), HasDerivAt (fun u => ∫ (x : ℝ) in 0..u, f x) (f u) u
  have l:Tendsto (fun t:ℝ=>w*t/√(1+w^2*t^2)) atTop (𝓝 1) := by
    have:=(tendsto_const_nhds (x:=w)).div ((tendsto_inv_atTop_zero.pow 2).add_const (w^2)).sqrt (by positivity)
    --> this : Tendsto ((fun x => w) / fun x => √(x⁻¹ ^ 2 + w ^ 2)) atTop (𝓝 (w / √(0 ^ 2 + w ^ 2)))
    rw [show w/√(0^2+w^2)=1 by simp [hw.le,hw.ne']] at this
    --> this : Tendsto ((fun x => w) / fun x => √(x⁻¹ ^ 2 + w ^ 2)) atTop (𝓝 1)
    refine this.congr' ?_
    --> ⊢ ((fun x => w) / fun x => √(x⁻¹ ^ 2 + w ^ 2)) =ᶠ[atTop] fun t => w * t / √(1 + w ^ 2 * t ^ 2)
    filter_upwards [eventually_gt_atTop 0] with t ht
    --> t : ℝ;  ht : 0 < t  ⊢ ((fun x => w) / fun x => √(x⁻¹ ^ 2 + w ^ 2)) t = w * t / √(1 + w ^ 2 * t ^ 2)
    rw [show 1+w^2*t^2=(t⁻¹^2+w^2)*t^2 by field_simp,sqrt_mul (by positivity),sqrt_sq ht.le,mul_div_mul_right _ _ ht.ne'];/-> ⊢ ((fun x => w) / fun x => √(x⁻¹ ^ 2 + w ^ 2)) t = w / √(t⁻¹ ^ 2 + w ^ 2) -/ rfl
  rw [integral_Ioi_of_hasDerivAt_of_nonneg' (fun t _=>?_) (fun t _=>by unfold H;positivity) (((d 1).continuousAt.tendsto.comp l).div_const w)]
  --> ⊢ (∫ (x : ℝ) in 0..1, f x) / w - ((fun u => ∫ (x : ℝ) in 0..u, f x) ∘ fun t => w * t / √(1 + w ^ 2 * t ^ 2)) 0 / w = boys 0 (‖y‖ ^ 2 / w ^ 2) / w
  · simp [boys,f]
  --> t : ℝ;  x✝ : t ∈ Set.Ici 0
  --> ⊢ HasDerivAt (fun a => ((fun u => ∫ (x : ℝ) in 0..u, f x) ∘ fun t => w * t / √(1 + w ^ 2 * t ^ 2)) a / w) (H (w ^ 2) (t ^ 2) y) t
  have q:0<1+w^2*t^2:=by positivity
  refine (((d _).comp t (((hasDerivAt_id' t).const_mul w).fun_div ((((hasDerivAt_pow 2 t).const_mul (w^2)).const_add 1).sqrt q.ne') (by positivity))).div_const w).congr_deriv ?_
  --> ⊢ f (w * t / √(1 + w ^ 2 * t ^ 2)) * ((w * 1 * √(1 + w ^ 2 * t ^ 2) - w * t * (w ^ 2 * (↑2 * t ^ (2 - 1)) / (2 * √(1 + w ^ 2 * t ^ 2)))) / √(1 + w ^ 2 * t ^ 2) ^ 2) / w = H (w ^ 2) (t ^ 2) y
  have e:f (w*t/√(1+w^2*t^2))=exp (-(t^2/(1+w^2*t^2))*‖y‖^2) := by
    simp only [f,div_pow,sq_sqrt q.le];congr 1;/-> ⊢ -(‖y‖ ^ 2 / w ^ 2) * ((w * t) ^ 2 / (1 + w ^ 2 * t ^ 2)) = -(t ^ 2 / (1 + w ^ 2 * t ^ 2)) * ‖y‖ ^ 2 -/ field_simp
  rw [e,H];have a:=sq_sqrt q.le;have b:=sqrt_pos.2 q
  --> a : √(1 + w ^ 2 * t ^ 2) ^ 2 = 1 + w ^ 2 * t ^ 2;  b : 0 < √(1 + w ^ 2 * t ^ 2)
  --> ⊢ rexp (-(t ^ 2 / (1 + w ^ 2 * t ^ 2)) * ‖y‖ ^ 2) * … / w = rexp (-(t ^ 2 / (1 + w ^ 2 * t ^ 2)) * ‖y‖ ^ 2) / √(1 + w ^ 2 * t ^ 2) ^ 3
  generalize √(1+w^2*t^2)=s at *
  --> s : ℝ;  e : f (w * t / s) = rexp (-(t ^ 2 / (1 + w ^ 2 * t ^ 2)) * ‖y‖ ^ 2)
  --> a : s ^ 2 = 1 + w ^ 2 * t ^ 2;  b : 0 < s
  --> ⊢ … * ((w * 1 * s - w * t * (w ^ 2 * (↑2 * t ^ (2 - 1)) / (2 * s))) / s ^ 2) / w = … / s ^ 3
  norm_num;field_simp;/-> ⊢ s ^ 2 - t ^ 2 * w ^ 2 = 1 -/ linarith
section
variable {p:Fin 5→ℝ} (hp:∀ i,0<p i) (P:X)
include hp
lemma GI : I (G p P) (Z p) := Ip (by unfold G;rw [integral_fintype_prod_volume_eq_prod fun i=>g (p i) (P i)];simp only [gi,Z]) (Zp hp)
lemma GC (l:Fin 5→ℝ) (C:Space) (hv:0<∑ i,l i^2/p i) : I (fun x=>G p P x/‖∑ i,l i•x i+C‖) (Z p*cb (∑ i,l i^2/p i) (‖∑ i,l i•P i+C‖^2)) := by
  let f (z:ℝ×X):=G p P z.2*H 0 (z.1^2) (∑ i,l i•z.2 i+C)
  have a (t):I (fun x=>f (t,x)) _:=GH (sq_nonneg t) p l P hp C
  --> a : ∀ (t : ℝ), I (fun x => f (t, x)) (Z p * H (∑ i, l i ^ 2 / p i) (t ^ 2) (∑ i, l i • P i + C))
  have f0 (x) : ‖f x‖=f x := norm_of_nonneg (mul_nonneg (G0 _ _ _).le (by unfold H;/-> x : ℝ × X  ⊢ 0 ≤ rexp (-(x.1 ^ 2 / (1 + 0 * x.1 ^ 2)) * ‖∑ i, l i • x.2 i + C‖ ^ 2) / √(1 + 0 * x.1 ^ 2) ^ 3 -/ positivity))
  have b (x):0<boys 0 x:=intervalIntegral.intervalIntegral_pos_of_pos (Continuous.intervalIntegrable (by fun_prop) _ _) (by simp [exp_pos]) one_pos
  have c:Integrable f ((volume.restrict (Set.Ioi 0)).prod volume) := by
    refine (integrable_prod_iff (Continuous.aestronglyMeasurable (by simp only [f,G,g,H,zero_mul];fun_prop))).2 ⟨.of_forall fun y=>(a y).1,?_⟩
    --> ⊢ Integrable (fun x => ∫ (y : X), ‖f (x, y)‖) (volume.restrict (Set.Ioi 0))
    simp only [f0,fun t=>(a t).2]
    --> ⊢ Integrable (fun x => Z p * H (∑ i, l i ^ 2 / p i) (x ^ 2) (∑ i, l i • P i + C)) (volume.restrict (Set.Ioi 0))
    apply Integrable.of_integral_ne_zero;rw [integral_const_mul,Hb hv];/-> ⊢ Z p * (boys 0 (‖∑ i, l i • P i + C‖ ^ 2 / ∑ i, l i ^ 2 / p i) / √(∑ i, l i ^ 2 / p i)) ≠ 0 -/ exact (mul_pos (Zp hp) (div_pos (b _) (sqrt_pos.2 hv))).ne'
  have d:I _ _:=⟨c.integral_prod_right,(integral_prod_symm f c).symm.trans (integral_prod f c)⟩
  --> d : I (fun y => ∫ (x : ℝ) in Set.Ioi 0, f (x, y)) (∫ (x : ℝ) in Set.Ioi 0, ∫ (y : X), f (x, y) ∂volume ∂volume)
  refine (d.mul (2/√π)).eq (fun x=>?_) ?_
  --> x : X  ⊢ 2 / √π * ∫ (x_1 : ℝ) in Set.Ioi 0, f (x_1, x) = G p P x / ‖∑ i, l i • x i + C‖
  · have e (t:ℝ) (y):H 0 (t^2) y=exp (-(‖y‖^2)*t^2):=by simp [H,mul_comm]
    simp only [f,e];rw [integral_const_mul,integral_gaussian_Ioi,sqrt_div pi_pos.le,sqrt_sq (norm_nonneg _)];/-> ⊢ 2 / √π * (G p P x * (√π / ‖∑ x_1, l x_1 • x x_1 + C‖ / 2)) = G p P x / ‖∑ x_1, l x_1 • x x_1 + C‖ -/ field_simp
  --> ⊢ 2 / √π * ∫ (x : ℝ) in Set.Ioi 0, ∫ (y : X), f (x, y) ∂volume ∂volume = Z p * …
  · simp only [fun t=>(a t).2];rw [integral_const_mul,Hb hv,cb];/-> ⊢ 2 / √π * (Z p * (boys 0 (‖∑ i, l i • P i + C‖ ^ 2 / ∑ i, l i ^ 2 / p i) / √(∑ i, l i ^ 2 / p i))) = Z p * (2 / √π * (boys 0 (‖∑ i, l i • P i + C‖ ^ 2 / ∑ i, l i ^ 2 / p i) / √(∑ i, l i ^ 2 / p i))) -/ ring
lemma GN (i) (C:Space) : I (fun x=>G p P x/‖x i-C‖) (Z p*cb (1/p i) (‖P i-C‖^2)) := by
  simpa [ite_div,sub_eq_add_neg] using GC hp P (fun j=>if j=i then 1 else 0) (-C) (by simp [ite_div,hp])
lemma GE' (i j) (h:j < i) : I (fun x=>G p P x/‖x i-x j‖) (Z p*cb (1/p i+1/p j) (‖P i-P j‖^2)) := by
  let l (k):ℝ:=(if k=i then 1 else 0)-(if k=j then 1 else 0)
  have e:∑ k,l k^2/p k=1/p i+1/p j:=by
    rw [Fintype.sum_eq_add i j h.ne' (by intro k h;simp [l,h])];/-> ⊢ l i ^ 2 / p i + l j ^ 2 / p j = 1 / p i + 1 / p j -/ simp [l,h.ne,h.ne']
  have:=GC hp P l 0 (by rw [e];have:=hp i;have:=hp j;/-> this✝ : 0 < p i;  this : 0 < p j  ⊢ 0 < 1 / p i + 1 / p j -/ positivity)
  --> this : I (fun x => G p P x / ‖∑ i, l i • x i + 0‖) (Z p * cb (∑ i, l i ^ 2 / p i) (‖∑ i, l i • P i + 0‖ ^ 2))
  rw [e] at this;/-> this : I (fun x => G p P x / ‖∑ i, l i • x i + 0‖) (Z p * cb (1 / p i + 1 / p j) (‖∑ i, l i • P i + 0‖ ^ 2)) -/ simpa [l,sub_smul] using this
lemma GV : I (fun x=>coulomb nuclei x*G p P x) (Z p*∑ i,(∑ j∈Iio i,cb (1/p i+1/p j) (‖P i-P j‖^2)-(nuclei.map fun n=>n.1*cb (1/p i) (‖P i-n.2‖^2)).sum)) := by
  have a (i) (L:List (ℝ×Space)):I (fun x=>(L.map fun n=>n.1/‖x i-n.2‖).sum*G p P x) (Z p*(L.map fun n=>n.1*cb (1/p i) (‖P i-n.2‖^2)).sum) := by
    induction L with
    --> ⊢ I (fun x => (List.map (fun n => n.1 / ‖x i - n.2‖) []).sum * G p P x) (Z p * (List.map … []).sum)
    | nil => simp [I]
    --> n : ℝ × Space
    --> h : I (fun x => (List.map (fun n => n.1 / ‖x i - n.2‖) L).sum * G p P x) (Z p * (List.map (fun n => n.1 * cb (1 / p i) (‖P i - n.2‖ ^ 2)) L).sum)
    --> ⊢ I (fun x => (List.map (fun n => n.1 / ‖x i - n.2‖) (n :: L)).sum * G p P x) (Z p * (List.map … (n :: L)).sum)
    | cons n L h => exact (((GN hp P i n.2).mul n.1).add h).eq (fun x=>by simp;ring) (by simp;/-> ⊢ n.1 * (Z p * cb (p i)⁻¹ (‖P i - n.2‖ ^ 2)) + Z p * (List.map (fun n => n.1 * cb (p i)⁻¹ (‖P i - n.2‖ ^ 2)) L).sum = Z p * (n.1 * cb (p i)⁻¹ (‖P i - n.2‖ ^ 2) + (List.map (fun n => n.1 * cb (p i)⁻¹ (‖P i - n.2‖ ^ 2)) L).sum) -/ ring)
  refine (Is univ fun i _=>(Is (Iio i) fun j h=>GE' hp P i j (mem_Iio.1 h)).sub (a i nuclei)).eq (fun x=>?_) ?_
  --> x : Fin 5 → Space
  --> ⊢ ∑ i, (∑ i_1 < i, G p P x / ‖x i - x i_1‖ - (List.map (fun n => n.1 / ‖x i - n.2‖) nuclei).sum * G p P x) = coulomb nuclei x * G p P x
  · simp only [coulomb,sum_mul,sub_mul,one_div_mul_eq_div]
  --> ⊢ ∑ i, (∑ i_1 < i, Z p * cb (1 / p i + 1 / p i_1) (‖P i - P i_1‖ ^ 2) - Z p * …) = Z p * ∑ i, (∑ j < i, cb (1 / p i + 1 / p j) (‖P i - P j‖ ^ 2) - (List.map (fun n => n.1 * cb (1 / p i) (‖P i - n.2‖ ^ 2)) nuclei).sum)
  · simp only [mul_sum,mul_sub]
omit hp in
lemma mom {p:ℝ} (hp:0<p) (P A B:ℝ) : ∫ t,(t-A)*(t-B)*exp (-p*(t-P)^2)=(1/(2*p)+(P-A)*(P-B))*√(π/p) := by
  have a:I _ _:=⟨integrable_exp_neg_mul_sq hp,integral_gaussian p⟩
  --> a : I (fun x => rexp (-p * x ^ 2)) √(π / p)
  have b:=integrable_mul_exp_neg_mul_sq hp
  --> b : Integrable (fun x => x * rexp (-p * x ^ 2)) volume
  have c:Integrable fun t:ℝ=>t^2*exp (-p*t^2):=by simpa using integrable_rpow_mul_exp_neg_mul_sq hp (s:=2) (by norm_num)
  have d (t:ℝ):=((hasDerivAt_pow 2 t).const_mul (-p)).exp
  --> d : ∀ (t : ℝ), HasDerivAt (fun x => rexp (-p * x ^ 2)) (rexp (-p * t ^ 2) * (-p * (↑2 * t ^ (2 - 1)))) t
  have u:=b.const_mul (-2*p)
  --> u : Integrable (fun x => -2 * p * (x * rexp (-p * x ^ 2))) volume
  have v:=a.1.sub (c.const_mul (2*p))
  --> v : Integrable ((fun x => rexp (-p * x ^ 2)) - fun x => 2 * p * (x ^ 2 * rexp (-p * x ^ 2))) volume
  have U:I _ _:=⟨u,integral_eq_zero_of_hasDerivAt_of_integrable (fun t=>(d t).congr_deriv (by simp;ring)) u a.1⟩
  --> U : I (fun x => -2 * p * (x * rexp (-p * x ^ 2))) 0
  have V:I _ _:=⟨v,integral_eq_zero_of_hasDerivAt_of_integrable (fun t=>((hasDerivAt_id' t).fun_mul (d t)).congr_deriv (by simp;ring)) v b⟩
  --> V : I ((fun x => rexp (-p * x ^ 2)) - fun x => 2 * p * (x ^ 2 * rexp (-p * x ^ 2))) 0
  rw [←integral_add_right_eq_self _ P]
  --> ⊢ ∫ (x : ℝ), (x + P - A) * (x + P - B) * rexp (-p * (x + P - P) ^ 2) ∂volume = …
  refine ((((a.mul (1/(2*p)+(P-A)*(P-B))).sub (U.mul ((2*P-A-B)/(2*p)))).sub (V.mul (1/(2*p)))).eq (fun t=>?_) (by ring)).2
  --> t : ℝ
  --> ⊢ (1 / (2 * p) + (P - A) * (P - B)) * rexp (-p * t ^ 2) - (2 * P - A - B) / (2 * p) * (-2 * p * (t * rexp (-p * t ^ 2))) - 1 / (2 * p) * ((fun x => rexp (-p * x ^ 2)) - fun x => 2 * p * (x ^ 2 * rexp (-p * x ^ 2))) t = (t + P - A) * (t + P - B) * rexp (-p * (t + P - P) ^ 2)
  simp;field_simp;/-> ⊢ 1 + p * 2 * (P - A) * (P - B) + p * 2 * t * (2 * P - A - B) - (1 - p * 2 * t ^ 2) = p * 2 * (t + P - A) * (t + P - B) -/ ring
lemma GM (i k) (A B:ℝ) : I (fun x=>(x i k-A)*(x i k-B)*G p P x) ((1/(2*p i)+(P i k-A)*(P i k-B))*Z p) := by
  have e (A B:ℝ):∫ x:X,(x i k-A)*(x i k-B)*G p P x=(1/(2*p i)+(P i k-A)*(P i k-B))*Z p := by
    let f (j l) (t:ℝ):=(if l=k then if j=i then (t-A)*(t-B) else 1 else 1)*exp (-p j*(t-P j l)^2)
    have a (j l):∫ t,f j l t=(if l=k then if j=i then 1/(2*p j)+(P j l-A)*(P j l-B) else 1 else 1)*√(π/p j):=by
      unfold f;/-> ⊢ ∫ (t : ℝ), (if l = k then if j = i then (t - A) * (t - B) else 1 else 1) * rexp (-p j * (t - (P j).ofLp l) ^ 2) = … -/ split_ifs <;> simp only [one_mul,g1,mom (hp j)]
    have:=integral_fintype_prod_volume_eq_prod fun j (y:Space)=>∏ l,f j l (y l)
    --> this : ∫ (x : Fin 5 → Space), ∏ i, ∏ l, f i l ((x i).ofLp l) = ∏ i, ∫ (x : Space), ∏ l, f i l (x.ofLp l)
    simp only [sp,a] at this
    --> this : ∫ (x : Fin 5 → Space), ∏ x_1, ∏ x_2, f x_1 x_2 ((x x_1).ofLp x_2) = ∏ x, ∏ x_1, (if x_1 = k then if x = i then 1 / (2 * p x) + ((P x).ofLp x_1 - A) * ((P x).ofLp x_1 - B) else 1 else 1) * √(π / p x)
    simpa only [f,prod_mul_distrib,prod_ite_eq',mem_univ,if_true,Fin.prod_const,G,gp,Z] using this
  have q (A):=(Ip (e A A) (by have:=hp i;have:=Zp hp;have:=mul_self_nonneg (P i k-A);positivity)).1
  --> q : ∀ (A : ℝ), Integrable (fun x => ((x i).ofLp k - A) * ((x i).ofLp k - A) * G p P x) volume
  exact ⟨(((q ((A+B)/2)).const_mul 2).sub (((q A).add (q B)).div_const 2)).congr (.of_forall fun x=>by simp;ring),e A B⟩
end
def ev (i:Fin 5) (k:Fin 3):X:=Pi.single i (EuclideanSpace.single k 1)
def D (f:X→ℝ) (i k x):=fderiv ℝ f x (ev i k)
abbrev Sm (f:X→ℝ):=ContDiff ℝ (⊤:ℕ∞) f
lemma Dl {f} (h:Sm f) (i k x):HasDerivAt (fun t:ℝ=>f (x+t•ev i k)) (D f i k x) 0 := (h.differentiable (by simp) x).hasFDerivAt.hasLineDerivAt _
lemma Dc {f} (h:Sm f) (i k):Continuous (D f i k):=(h.continuous_fderiv (by simp)).clm_apply continuous_const
lemma Gs (p P):Sm (G p P):=by unfold Sm G;simp only [gp];/-> ⊢ ContDiff ℝ ↑⊤ fun x => ∏ x_1, ∏ x_2, rexp (-p x_1 * ((x x_1).ofLp x_2 - (P x_1).ofLp x_2) ^ 2) -/ fun_prop
lemma nd (y A:Space) (k):HasDerivAt (fun t:ℝ=>‖y+t•EuclideanSpace.single k (1:ℝ)-A‖^2) (2*(y k-A k)) 0 :=
  ((((hasDerivAt_id' (0:ℝ)).smul_const (EuclideanSpace.single k (1:ℝ))).const_add y).sub_const A).norm_sq.congr_deriv (by simp [EuclideanSpace.inner_single_right])
lemma Gd (p P i k x):HasDerivAt (fun t:ℝ=>G p P (x+t•ev i k)) (-2*p i*(x i k-P i k)*G p P x) 0 := by
  have a (j):HasDerivAt (fun t:ℝ=> -p j*‖(x+t•ev i k) j-P j‖^2) (if j=i then -p i*(2*(x i k-P i k)) else 0) 0:=by
    by_cases h:j=i
    --> h : j = i
    · simpa [ev,h] using (nd (x i) (P i) k).const_mul (-p i)
    --> h : ¬j = i
    · simp [ev,h,hasDerivAt_const]
  simp only [G,g,←exp_sum]
  --> ⊢ HasDerivAt (fun t => rexp (∑ x_1, -p x_1 * ‖(x + t • ev i k) x_1 - P x_1‖ ^ 2)) (… * rexp (∑ x_1, -p x_1 * ‖x x_1 - P x_1‖ ^ 2)) 0
  exact (HasDerivAt.fun_sum fun j _=>a j).exp.congr_deriv (by simp;/-> ⊢ rexp (-∑ x_1, p x_1 * ‖x x_1 - P x_1‖ ^ 2) * (p i * (2 * ((x i).ofLp k - (P i).ofLp k))) = 2 * p i * ((x i).ofLp k - (P i).ofLp k) * rexp (-∑ x_1, p x_1 * ‖x x_1 - P x_1‖ ^ 2) -/ ring)
def en (f:X→ℝ) (x:X):=∑ i,∑ k,D f i k x^2/2+coulomb nuclei x*f x^2
def ba (a:ℕ):X→ℝ:=G (fun i=>al a i) fun i=>WithLp.toLp 2 fun k=>ce a i k
def tr (x:X):=∑ a∈range size,co a*ba a x
lemma trs:Sm tr:=ContDiff.sum fun _ _=>contDiff_const.mul (Gs _ _)
lemma pair (F:Facts) (a b) (ha:a∈range size) (hb:b∈range size):I (fun x=>ba a x*ba b x) (ov a b) ∧
    I (fun x:X=>(∑ i:Fin 5,∑ k:Fin 3,2*al a i*al b i*((x i k-ce a i k)*(x i k-ce b i k))+coulomb nuclei x)*(ba a x*ba b x)) (ov a b*(ki a b+po a b)) := by
  let p (i:Fin 5):=pp a b i
  let P:X:=fun i=>WithLp.toLp 2 fun k=>pc a b i k
  have hp (i):0<p i:=add_pos (F.1 a (mem_range.1 ha) i i.2) (F.1 b (mem_range.1 hb) i i.2)
  let K:=∏ i:Fin 5,exp (-(al a i*al b i/pp a b i)*∑ k:Fin 3,(ce a i k-ce b i k)^2)
  have o:ov a b=K*Z p:=by simp only [ov,Finset.prod_range,Finset.sum_range,K,Z,p]
  have e (x):ba a x*ba b x=K*G p P x:=by
    simp only [ba,K,G,gp,mul_sum,exp_sum,←prod_mul_distrib,←exp_add]
    --> ⊢ ∏ x_1, ∏ x_2, rexp (-al a ↑x_1 * ((x x_1).ofLp x_2 - ce a ↑x_1 ↑x_2) ^ 2 + -al b ↑x_1 * ((x x_1).ofLp x_2 - ce b ↑x_1 ↑x_2) ^ 2) = ∏ x_1, ∏ x_2, rexp (-(al a ↑x_1 * al b ↑x_1 / pp a b ↑x_1) * (ce a ↑x_1 ↑x_2 - ce b ↑x_1 ↑x_2) ^ 2 + -p x_1 * ((x x_1).ofLp x_2 - (P x_1).ofLp x_2) ^ 2)
    refine prod_congr rfl fun i _=>prod_congr rfl fun k _=>congrArg _ ?_
    --> i : Fin 5;  x✝¹ : i ∈ univ;  k : Fin 3;  x✝ : k ∈ univ
    --> ⊢ -al a ↑i * ((x i).ofLp k - ce a ↑i ↑k) ^ 2 + -al b ↑i * ((x i).ofLp k - ce b ↑i ↑k) ^ 2 = -(al a ↑i * al b ↑i / pp a b ↑i) * (ce a ↑i ↑k - ce b ↑i ↑k) ^ 2 + -p i * ((x i).ofLp k - (P i).ofLp k) ^ 2
    have:0<al a i+al b i:=hp i
    simp only [p,P,pc,pp];field_simp;/-> ⊢ (-(al a ↑i * ((x i).ofLp k - ce a ↑i ↑k) ^ 2) + -(al b ↑i * ((x i).ofLp k - ce b ↑i ↑k) ^ 2)) * (al a ↑i + al b ↑i) = -(al a ↑i * al b ↑i * (ce a ↑i ↑k - ce b ↑i ↑k) ^ 2) + -((x i).ofLp k * (al a ↑i + al b ↑i) - (al a ↑i * ce a ↑i ↑k + al b ↑i * ce b ↑i ↑k)) ^ 2 -/ ring
  simp only [e,o]
  --> ⊢ I (fun x => K * G p P x) (K * Z p) ∧ I (fun x => (∑ x_1, ∑ x_2, 2 * al a ↑x_1 * al b ↑x_1 * (((x x_1).ofLp x_2 - ce a ↑x_1 ↑x_2) * ((x x_1).ofLp x_2 - ce b ↑x_1 ↑x_2)) + coulomb nuclei x) * (K * G p P x)) (K * Z p * (ki a b + po a b))
  refine ⟨(GI hp P).mul K,(((Is univ fun (i:Fin 5) _=>Is univ fun (k:Fin 3) _=>(GM hp P i k (ce a i k) (ce b i k)).mul (2*al a i*al b i)).add ((GV hp P).eq (w:=Z p*po a b) (fun _=>rfl) ?_)).mul K).eq (fun x=>?_) ?_⟩
  --> ⊢ Z p * ∑ i, (∑ j < i, cb (1 / p i + 1 / p j) (‖P i - P j‖ ^ 2) - (List.map (fun n => n.1 * cb (1 / p i) (‖P i - n.2‖ ^ 2)) nuclei).sum) = Z p * po a b
  · simp only [po,Finset.sum_range];congr 1;refine sum_congr rfl fun i _=>?_
    --> i : Fin 5;  x✝ : i ∈ univ
    --> ⊢ … - … = (∑ i_1, if ↑i_1 < ↑i then cb (1 / pp a b ↑i + 1 / pp a b ↑i_1) (∑ i_2, (pc a b ↑i ↑i_2 - pc a b ↑i_1 ↑i_2) ^ 2) else 0) - (5 * nu a b (↑i) 0.286 0.973 + (nu a b (↑i) (-1.444) 0.214 + (nu a b (↑i) (-0.65) (-1.747) + nu a b (↑i) 0.665 (-3.333))))
    congr 1
    --> ⊢ … = ∑ i_1, …
    · rw [←sum_filter];/-> ⊢ … = ∑ a_1 with ↑a_1 < ↑i, cb (1 / pp a b ↑i + 1 / pp a b ↑a_1) (∑ i_1, (pc a b ↑i ↑i_1 - pc a b ↑a_1 ↑i_1) ^ 2) -/ exact sum_congr (by ext;simp) fun j _=>by rw [ns];/-> j : Fin 5;  x✝ : j ∈ {a | ↑a < ↑i}  ⊢ cb (1 / p i + 1 / p j) (∑ k, (P i - P j).ofLp k ^ 2) = cb (1 / pp a b ↑i + 1 / pp a b ↑j) (∑ i_1, (pc a b ↑i ↑i_1 - pc a b ↑j ↑i_1) ^ 2) -/ rfl
    --> ⊢ … = 5 * nu a b (↑i) 0.286 0.973 + …
    · simp [nuclei,ns,Fin.sum_univ_three,nu,p,P]
  --> x : Fin 5 → Space
  --> ⊢ K * (∑ i, ∑ i_1, 2 * al a ↑i * al b ↑i * (((x i).ofLp i_1 - ce a ↑i ↑i_1) * ((x i).ofLp i_1 - ce b ↑i ↑i_1) * G p P x) + coulomb nuclei x * G p P x) = …
  · simp only [←mul_assoc,←sum_mul];/-> ⊢ K * ((∑ i, ∑ i_1, 2 * al a ↑i * al b ↑i * ((x i).ofLp i_1 - ce a ↑i ↑i_1) * ((x i).ofLp i_1 - ce b ↑i ↑i_1)) * G p P x + coulomb nuclei x * G p P x) = (∑ x_1, ∑ x_2, 2 * al a ↑x_1 * al b ↑x_1 * ((x x_1).ofLp x_2 - ce a ↑x_1 ↑x_2) * ((x x_1).ofLp x_2 - ce b ↑x_1 ↑x_2) + coulomb nuclei x) * K * G p P x -/ ring
  --> ⊢ K * (∑ i, ∑ i_1, 2 * al a ↑i * al b ↑i * ((1 / (2 * p i) + ((P i).ofLp i_1 - ce a ↑i ↑i_1) * ((P i).ofLp i_1 - ce b ↑i ↑i_1)) * Z p) + Z p * po a b) = K * Z p * (ki a b + po a b)
  · simp only [ki,Finset.sum_range,←mul_assoc,←sum_mul,P,p];/-> ⊢ K * (((∑ i, ∑ i_1, 2 * al a ↑i * al b ↑i * (1 / (2 * pp a b ↑i) + (pc a b ↑i ↑i_1 - ce a ↑i ↑i_1) * (pc a b ↑i ↑i_1 - ce b ↑i ↑i_1))) * Z fun i => pp a b ↑i) + (Z fun i => pp a b ↑i) * po a b) = (K * Z fun i => pp a b ↑i) * (∑ i, ∑ i_1, 2 * al a ↑i * al b ↑i * (1 / (2 * pp a b ↑i) + (pc a b ↑i ↑i_1 - ce a ↑i ↑i_1) * (pc a b ↑i ↑i_1 - ce b ↑i ↑i_1)) + po a b) -/ ring
lemma trN (F:Facts):I (fun x=>tr x^2) NN :=
  (Is _ fun a ha=>Is _ fun b hb=>(pair F a b ha hb).1.mul (co a*co b)).eq (fun x=>by rw [sq,tr,sum_mul_sum];congr! 2;ring) rfl
lemma trE (F:Facts):I (en tr) EE := by
  refine (Is _ fun a ha=>Is _ fun b hb=>(pair F a b ha hb).2.mul (co a*co b)).eq (fun x=>?_) rfl
  --> x : X
  --> ⊢ ∑ i ∈ range size, ∑ i_1 ∈ range size, co i * co i_1 * ((∑ i_2, ∑ k, 2 * al i ↑i_2 * al i_1 ↑i_2 * (((x i_2).ofLp k - ce i ↑i_2 ↑k) * ((x i_2).ofLp k - ce i_1 ↑i_2 ↑k)) + coulomb nuclei x) * (ba i x * ba i_1 x)) = en tr x
  have d (i k):D tr i k x=∑ a∈range size,co a*(-2*al a i*(x i k-ce a i k)*ba a x):=(Dl trs i k x).unique (HasDerivAt.fun_sum fun a _=>(Gd (fun i=>al a i) (fun i=>WithLp.toLp 2 fun k=>ce a i k) i k x).const_mul (co a))
  simp only [en,Fin.sum_univ_five,Fin.sum_univ_three,d]
  simp only [tr,sq,sum_mul_sum]
  simp only [mul_sum,sum_div,←sum_add_distrib]
  exact sum_congr rfl fun a _=>sum_congr rfl fun b _=>by ring
lemma trP (F:Facts):Pauli 3 tr := by
  intro i j n s x
  --> i j : Fin 5;  n : i ≠ j;  s : ↑i < 3 ↔ ↑j < 3;  x : Fin 5 → Space
  --> ⊢ tr (x ∘ ⇑(Equiv.swap i j)) = -tr x
  have h (a) (ha:a∈range size):=(((F.2.1 i i.2 j j.2 a (mem_range.1 ha)).resolve_left (by omega)).resolve_left (by omega)).resolve_left (by omega)
  --> h : ∀ a ∈ range size, pm (↑i) (↑j) a < size ∧ pm (↑i) (↑j) (pm (↑i) (↑j) a) = a ∧ co (pm (↑i) (↑j) a) = -co a ∧ ∀ l < 5, al (pm (↑i) (↑j) a) l = al a (sw (↑i) (↑j) l) ∧ ∀ k < 3, ce (pm (↑i) (↑j) a) l k = ce a (sw (↑i) (↑j) l) k
  have w (l:Fin 5):sw i j l=(Equiv.swap i j l).val:=by simp only [sw,Equiv.swap_apply_def,Fin.val_inj];/-> ⊢ (if l = i then ↑j else if l = j then ↑i else ↑l) = ↑(if l = i then j else if l = j then i else l) -/ split_ifs <;> rfl
  rw [tr,tr,←sum_neg_distrib]
  --> ⊢ ∑ a ∈ range size, co a * ba a (x ∘ ⇑(Equiv.swap i j)) = ∑ x_1 ∈ range size, -(co x_1 * ba x_1 x)
  have m:=fun a b=>mem_range.2 (h a b).1
  --> m : ∀ a ∈ range size, pm (↑i) (↑j) a ∈ range size
  refine sum_nbij' (pm i j) (pm i j) m m (fun a b=>(h a b).2.1) (fun a b=>(h a b).2.1) fun a b=>?_
  --> a : ℕ;  b : a ∈ range size
  --> ⊢ co a * ba a (x ∘ ⇑(Equiv.swap i j)) = -(co (pm (↑i) (↑j) a) * ba (pm (↑i) (↑j) a) x)
  obtain ⟨-,-,c,d⟩:=h a b
  --> c : co (pm (↑i) (↑j) a) = -co a
  --> d : ∀ l < 5, al (pm (↑i) (↑j) a) l = al a (sw (↑i) (↑j) l) ∧ ∀ k < 3, ce (pm (↑i) (↑j) a) l k = ce a (sw (↑i) (↑j) l) k
  rw [c,neg_mul,neg_neg];congr 1
  --> ⊢ ba a (x ∘ ⇑(Equiv.swap i j)) = ba (pm (↑i) (↑j) a) x
  unfold ba G;rw [←Equiv.prod_comp (Equiv.swap i j)]
  --> ⊢ ∏ i_1, g ((fun i => al a ↑i) ((Equiv.swap i j) i_1)) ((fun i => WithLp.toLp 2 fun k => ce a ↑i ↑k) ((Equiv.swap i j) i_1)) ((x ∘ ⇑(Equiv.swap i j)) ((Equiv.swap i j) i_1)) = ∏ i_1, g ((fun i_2 => al (pm (↑i) (↑j) a) ↑i_2) i_1) ((fun i_2 => WithLp.toLp 2 fun k => ce (pm (↑i) (↑j) a) ↑i_2 ↑k) i_1) (x i_1)
  refine prod_congr rfl fun l _=>?_
  --> l : Fin 5;  x✝ : l ∈ univ
  --> ⊢ g ((fun i => al a ↑i) ((Equiv.swap i j) l)) (… ((Equiv.swap i j) l)) ((x ∘ ⇑(Equiv.swap i j)) ((Equiv.swap i j) l)) = g ((fun i_1 => al (pm (↑i) (↑j) a) ↑i_1) l) ((fun i_1 => WithLp.toLp 2 fun k => ce (pm (↑i) (↑j) a) ↑i_1 ↑k) l) (x l)
  simp [gp,(d l l.2).1,fun k:Fin 3=>(d l l.2).2 k k.2,w]
lemma trV (F:Facts):Integrable fun x=>coulomb nuclei x*tr x^2 := by
  have a:Integrable fun x=>coulomb nuclei x*tr x:=by
    simp only [tr,mul_sum,mul_left_comm (coulomb _ _)]
    --> ⊢ Integrable (fun x => ∑ x_1 ∈ range size, co x_1 * (coulomb nuclei x * ba x_1 x)) volume
    exact integrable_finset_sum _ fun a h=>(GV (fun i=>F.1 a (mem_range.1 h) i i.2) _).1.const_mul _
  simp only [sq,←mul_assoc]
  --> ⊢ Integrable (fun x => coulomb nuclei x * tr x * tr x) volume
  refine a.mul_bdd (c:=∑ a∈range size,‖co a‖) trs.continuous.aestronglyMeasurable (.of_forall fun x=>norm_sum_le_of_le _ fun a h=>?_)
  --> x : Fin 5 → Space;  a : ℕ;  h : a ∈ range size  ⊢ ‖co a * ba a x‖ ≤ ‖co a‖
  rw [norm_mul,ba,norm_of_nonneg (G0 _ _ _).le]
  --> ⊢ ‖co a‖ * G (fun i => al a ↑i) (fun i => WithLp.toLp 2 fun k => ce a ↑i ↑k) x ≤ ‖co a‖
  exact mul_le_of_le_one_right (norm_nonneg _) (prod_le_one (fun _ _=>(exp_pos _).le) fun i _=>exp_le_one_iff.2 (mul_nonpos_of_nonpos_of_nonneg (neg_nonpos.2 (F.1 a (mem_range.1 h) i i.2).le) (sq_nonneg _)))
lemma cut (F:Facts) (b:ℝ) (h:∀ f,Sm f→HasCompactSupport f→Pauli 3 f→b*(∫ x,f x^2)≤∫ x,en f x):b*NN≤EE := by
  let B:ContDiffBump (0:Space):=⟨1,2,one_pos,one_lt_two⟩
  let c (x:X):=∏ i,B (x i)
  have s:Sm c:=contDiff_prod fun i _=>B.contDiff.comp (contDiff_apply ℝ Space i)
  have c0:c 0=1:=prod_eq_one fun i _=>B.one_of_mem_closedBall (by simp [B])
  have cs:HasCompactSupport c:=.intro (isCompact_closedBall 0 2) fun x hx=>by
    --> x : X;  hx : x ∉ Metric.closedBall 0 2  ⊢ c x = 0
    rw [mem_closedBall_zero_iff,pi_norm_le_iff_of_nonneg zero_le_two] at hx;push Not at hx
    --> hx : ∃ i, 2 < ‖x i‖
    obtain ⟨i,hi⟩:=hx
    --> i : Fin 5;  hi : 2 < ‖x i‖
    exact prod_eq_zero (mem_univ i) (B.zero_of_le_dist (by simpa using hi.le))
  have L {u f:X→ℝ} (a:Continuous u) (b:HasCompactSupport u) (d:Integrable f):∃ J:ℝ→ℝ,Continuous J∧J 0=u 0*(∫ x,f x)∧∀ t:ℝ,I (fun x=>u (t•x)*f x) (J t):=by
    obtain ⟨M,m⟩:=b.exists_bound_of_continuous a
    --> M : ℝ;  m : ∀ (x : X), ‖u x‖ ≤ M
    have i (t:ℝ):Integrable fun x=>u (t•x)*f x:=d.bdd_mul (Continuous.aestronglyMeasurable (by fun_prop)) (.of_forall fun x=>m _)
    exact ⟨fun t=>∫ x,u (t•x)*f x,continuous_of_dominated (fun t=>(i t).1) (fun t=>.of_forall fun x=>by rw [norm_mul];exact mul_le_mul_of_nonneg_right (m _) (norm_nonneg _)) (d.norm.const_mul M) (.of_forall fun x=>by fun_prop),by simp [integral_const_mul],fun t=>⟨i t,rfl⟩⟩
  have cc:=s.continuous
  --> cc : Continuous c
  have m (i k):Integrable fun x=>tr x*D tr i k x:=by
    refine ((trN F).1.add ((trE F).1.sub (trV F))).mono' (trs.continuous.mul (Dc trs i k)).aestronglyMeasurable (.of_forall fun x=>?_)
    --> x : X
    --> ⊢ ‖tr x * D tr i k x‖ ≤ ((fun x => tr x ^ 2) + (en tr - fun x => coulomb nuclei x * tr x ^ 2)) x
    have:D tr i k x^2/2≤∑ i,∑ k,D tr i k x^2/2:=by
      rw [←Fintype.sum_prod_type'];/-> ⊢ D tr i k x ^ 2 / 2 ≤ ∑ x_1, D tr x_1.1 x_1.2 x ^ 2 / 2 -/ exact single_le_sum (f:=fun z:Fin 5×Fin 3=>D tr z.1 z.2 x^2/2) (fun _ _=>by positivity) (mem_univ (i,k))
    simp only [Pi.add_apply,Pi.sub_apply,en,norm_eq_abs,abs_le]
    --> ⊢ -(tr x ^ 2 + (∑ i, ∑ k, D tr i k x ^ 2 / 2 + coulomb nuclei x * tr x ^ 2 - coulomb nuclei x * tr x ^ 2)) ≤ tr x * D tr i k x ∧ tr x * D tr i k x ≤ tr x ^ 2 + (∑ i, ∑ k, D tr i k x ^ 2 / 2 + coulomb nuclei x * tr x ^ 2 - coulomb nuclei x * tr x ^ 2)
    constructor <;> nlinarith [sq_nonneg (tr x+D tr i k x),sq_nonneg (tr x-D tr i k x),sq_nonneg (tr x)]
  obtain ⟨N,n1,n2,n3⟩:=L (cc.mul cc) cs.mul_left (trN F).1
  --> N : ℝ → ℝ;  n1 : Continuous N;  n2 : N 0 = (c * c) 0 * ∫ (x : X), tr x ^ 2
  --> n3 : ∀ (t : ℝ), I (fun x => (c * c) (t • x) * tr x ^ 2) (N t)
  obtain ⟨E,e1,e2,e3⟩:=L (cc.mul cc) cs.mul_left (trE F).1
  --> E : ℝ → ℝ;  e1 : Continuous E;  e2 : E 0 = (c * c) 0 * ∫ (x : X), en tr x
  --> e3 : ∀ (t : ℝ), I (fun x => (c * c) (t • x) * en tr x) (E t)
  choose U u1 u2 u3 using fun i k=>L (cc.mul (Dc s i k)) cs.mul_right (m i k)
  --> U : Fin 5 → Fin 3 → ℝ → ℝ;  u1 : ∀ (i : Fin 5) (k : Fin 3), Continuous (U i k)
  --> u2 : ∀ (i : Fin 5) (k : Fin 3), U i k 0 = (c * D c i k) 0 * ∫ (x : X), tr x * D tr i k x
  --> u3 : ∀ (i : Fin 5) (k : Fin 3) (t : ℝ), I (fun x => (c * D c i k) (t • x) * (tr x * D tr i k x)) (U i k t)
  choose V v1 v2 v3 using fun i k=>L ((Dc s i k).mul (Dc s i k)) (cs.fderiv_apply ℝ (ev i k)).mul_left (trN F).1
  --> V : Fin 5 → Fin 3 → ℝ → ℝ;  v1 : ∀ (i : Fin 5) (k : Fin 3), Continuous (V i k)
  --> v2 : ∀ (i : Fin 5) (k : Fin 3), V i k 0 = (D c i k * D c i k) 0 * ∫ (x : X), tr x ^ 2
  --> v3 : ∀ (i : Fin 5) (k : Fin 3) (t : ℝ), I (fun x => (D c i k * D c i k) (t • x) * tr x ^ 2) (V i k t)
  have q (t:ℝ) (ht:t≠0):b*N t≤E t+∑ i,∑ k,(t*U i k t+t^2/2*V i k t):=by
    let f (x):=c (t•x)*tr x
    have sf:Sm f:=(s.comp (contDiff_const_smul t)).mul trs
    have d (i k x):D f i k x=t*D c i k (t•x)*tr x+c (t•x)*D tr i k x:=by
      have a:HasFDerivAt f _ x:=((s.differentiable (by simp) (t•x)).hasFDerivAt.comp x ((hasFDerivAt_id (𝕜:=ℝ) x).const_smul t)).mul (trs.differentiable (by simp) x).hasFDerivAt
      --> a : HasFDerivAt f ((c ∘ HSMul.hSMul t) x • fderiv ℝ tr x + tr x • fderiv ℝ c (t • x) ∘SL (t • ContinuousLinearMap.id ℝ X)) x
      simp [D,a.fderiv];/-> ⊢ c (t • x) * (fderiv ℝ tr x) (ev i k) + tr x * (t * (fderiv ℝ c (t • x)) (ev i k)) = t * (fderiv ℝ c (t • x)) (ev i k) * tr x + c (t • x) * (fderiv ℝ tr x) (ev i k) -/ ring
    have:=h f sf (cs.comp_smul ht).mul_right fun i j a b x=>by
      --> h : ∀ (f : X → ℝ), Sm f → HasCompactSupport f → Pauli 3 f → b✝ * ∫ (x : X), f x ^ 2 ≤ ∫ (x : X), en f x
      --> i j : Fin 5;  a : i ≠ j;  b : ↑i < 3 ↔ ↑j < 3;  x : Fin 5 → Space  ⊢ f (x ∘ ⇑(Equiv.swap i j)) = -f x
      have:c (t•(x∘Equiv.swap i j))=c (t•x):=Equiv.prod_comp (Equiv.swap i j) fun l=>B (t•x l)
      simp only [f,this,trP F i j a b x,mul_neg]
    --> this : b * ∫ (x : X), f x ^ 2 ≤ ∫ (x : X), en f x
    rwa [((n3 t).eq (h:=fun x=>f x^2) (fun x=>by simp only [f,Pi.mul_apply];ring) rfl).2,(((e3 t).add (Is univ fun i _=>Is univ fun k _=>((u3 i k t).mul t).add ((v3 i k t).mul (t^2/2)))).eq (h:=en f) (fun x=>by simp only [en,d];simp only [f,Pi.mul_apply,Fin.sum_univ_five,Fin.sum_univ_three];ring) rfl).2] at this
  have:=le_on_closure (s:={0}ᶜ) q (Continuous.continuousOn (by fun_prop)) (Continuous.continuousOn (by fun_prop)) (x:=0) (by simp)
  --> this : b * N 0 ≤ E 0 + ∑ i, ∑ k, (0 * U i k 0 + 0 ^ 2 / 2 * V i k 0)
  simpa [n2,e2,c0,(trN F).2,(trE F).2] using this
abbrev Mol:=molecule 5 3 nuclei
section
variable {f:X→ℝ} (s:Sm f) (c:HasCompactSupport f)
include s c
lemma iw {w:X→ℝ} (h:Integrable fun x=>w x*G (fun _=>1) 0 x):Integrable fun x=>w x*f x^2:=by
  have a:Continuous fun x=>f x^2/G (fun _=>1) 0 x:=(s.continuous.pow 2).div (Gs _ _).continuous fun x=>(G0 _ _ _).ne'
  --> a : Continuous fun x => f x ^ 2 / G (fun x => 1) 0 x
  obtain ⟨M,m⟩:=a.bounded_above_of_compact_support (c.mono fun x h e=>h (by simp [e]))
  --> M : ℝ;  m : ∀ (x : X), ‖f x ^ 2 / G (fun x => 1) 0 x‖ ≤ M
  exact (h.mul_bdd a.aestronglyMeasurable (.of_forall m)).congr (.of_forall fun x=>by have:=G0 (fun _=>1) 0 x;dsimp only;/-> x : X;  this : 0 < G (fun x => 1) 0 x  ⊢ w x * G (fun x => 1) 0 x * (f x ^ 2 / G (fun x => 1) 0 x) = w x * f x ^ 2 -/ field_simp)
lemma ic {w:X→ℝ} (a:Continuous w) (h:∀ x,f x=0→w x=0):Integrable w:=a.integrable_of_hasCompactSupport (c.mono fun x=>mt (h x))
lemma iD (i k):Integrable fun x=>D f i k x^2/2:=by
  simp only [sq];/-> ⊢ Integrable (fun x => D f i k x * D f i k x / 2) volume -/ exact (((Dc s i k).mul (Dc s i k)).integrable_of_hasCompactSupport (c.fderiv_apply ℝ (ev i k)).mul_left).div_const 2
lemma iE:Integrable (en f):=(integrable_finset_sum _ fun i _=>integrable_finset_sum _ fun k _=>iD s c i k).add (iw s c (GV (fun _=>one_pos) 0).1)
end
lemma enE {f} (h:Mol.IsState f):Mol.energy f=(∫ x,en f x)+nuclearRepulsion nuclei :=
  ((I.add ⟨iE h.1 h.2.1,rfl⟩ ((Ip h.2.2.2 one_pos).mul (nuclearRepulsion nuclei))).eq (fun x=>by simp only [en,kinetic,Mol,molecule,D,ev,mul_one];ring) (by ring)).2
lemma upper (F:Facts) (b) (h:∀ f,Mol.IsState f→b≤Mol.energy f):b-nuclearRepulsion nuclei≤EE/NN:=by
  rw [le_div_iff₀ F.2.2.1];refine cut F _ fun f s c p=>?_
  --> f : X → ℝ;  s : Sm f;  c : HasCompactSupport f;  p : Pauli 3 f
  --> ⊢ (b - nuclearRepulsion nuclei) * ∫ (x : X), f x ^ 2 ≤ ∫ (x : X), en f x
  have cf:=s.continuous
  --> cf : Continuous f
  rcases (show 0≤∫ x,f x^2 by positivity).eq_or_lt with z|z
  --> z : 0 = ∫ (x : X), f x ^ 2
  · have:f=fun _=>0:=by
      funext x;by_contra n
      --> x : X;  n : ¬f x = 0  ⊢ False
      exact (integral_pos_of_integrable_nonneg_nonzero (f:=fun x=>f x^2) (x:=x) (by fun_prop) (ic s c (by fun_prop) (by simp)) (fun x=>sq_nonneg _) (by simpa)).ne z
    --> this : f = fun x => 0
    simp [this,en,D]
  --> z : 0 < ∫ (x : X), f x ^ 2
  let a:=(√(∫ x,f x^2))⁻¹
  have e:a^2=(∫ x,f x^2)⁻¹:=by rw [inv_pow,sq_sqrt z.le]
  have t:Mol.IsState fun x=>a*f x:=⟨contDiff_const.mul s,c.mul_left,fun i j u v x=>by simp [p i j u v x],by simp only [mul_pow,integral_const_mul,e,inv_mul_cancel₀ z.ne']⟩
  have d (i k x):=(Dl t.1 i k x).unique ((Dl s i k x).const_mul a)
  --> d : ∀ (i : Fin 5) (k : Fin 3) (x : X), D (fun x => a * f x) i k x = a * D f i k x
  have q (x):en (fun x=>a*f x) x=a^2*en f x:=by simp only [en,d,Fin.sum_univ_five,Fin.sum_univ_three];ring
  have:=h _ t
  --> this : b ≤ Mol.energy fun x => a * f x
  simp only [enE t,q,integral_div,e,inv_mul_eq_div] at this
  --> this : b ≤ ((∫ (a : X), en f a) / ∫ (x : X), f x ^ 2) + nuclearRepulsion nuclei
  rw [←le_div_iff₀ z];/-> ⊢ b - nuclearRepulsion nuclei ≤ (∫ (x : X), en f x) / ∫ (x : X), f x ^ 2 -/ linarith
def Fld (F:Fin 3→Space→ℝ) (U:Space→ℝ):=∃ d:Fin 3→Space→ℝ,(∀ k,Continuous (F k))∧(∀ k,Continuous (d k))∧(∀ k y,HasDerivAt (fun t:ℝ=>F k (y+t•EuclideanSpace.single k (1:ℝ))) (d k y) 0)∧∀ y,U y≤∑ k,(d k y-F k y^2)/2
lemma Fld.add {F U K V} (a:Fld F U) (b:Fld K V) (h:∀ k y,F k y*K k y=0):Fld (fun k y=>F k y+K k y) fun y=>U y+V y:=by
  obtain ⟨d,a1,a2,a3,a4⟩:=a;obtain ⟨e,b1,b2,b3,b4⟩:=b
  --> d : Fin 3 → Space → ℝ;  a1 : ∀ (k : Fin 3), Continuous (F k);  a2 : ∀ (k : Fin 3), Continuous (d k)
  --> a3 : ∀ (k : Fin 3) (y : Space), HasDerivAt (fun t => F k (y + t • EuclideanSpace.single k 1)) (d k y) 0
  --> a4 : ∀ (y : Space), U y ≤ ∑ k, (d k y - F k y ^ 2) / 2;  e : Fin 3 → Space → ℝ
  --> b1 : ∀ (k : Fin 3), Continuous (K k);  b2 : ∀ (k : Fin 3), Continuous (e k)
  --> b3 : ∀ (k : Fin 3) (y : Space), HasDerivAt (fun t => K k (y + t • EuclideanSpace.single k 1)) (e k y) 0
  --> b4 : ∀ (y : Space), V y ≤ ∑ k, (e k y - K k y ^ 2) / 2
  refine ⟨fun k y=>d k y+e k y,fun k=>(a1 k).add (b1 k),fun k=>(a2 k).add (b2 k),fun k y=>(a3 k y).add (b3 k y),fun y=>(add_le_add (a4 y) (b4 y)).trans ?_⟩
  --> y : Space
  --> ⊢ ∑ k, (d k y - F k y ^ 2) / 2 + ∑ k, (e k y - K k y ^ 2) / 2 ≤ ∑ k, ((fun k y => d k y + e k y) k y - (fun k y => F k y + K k y) k y ^ 2) / 2
  rw [←sum_add_distrib];/-> ⊢ ∑ x, ((d x y - F x y ^ 2) / 2 + (e x y - K x y ^ 2) / 2) ≤ … -/ exact sum_le_sum fun k _=>by linarith [h k y]
lemma barta {F U f} (a:Fld F U) (s:Sm f) (c:HasCompactSupport f):∃ w:X→ℝ,I w 0∧∀ x,(∑ i,U (x i))*f x^2≤∑ i,∑ k,D f i k x^2/2+w x:=by
  obtain ⟨d,a1,a2,a3,a4⟩:=a
  --> d : Fin 3 → Space → ℝ;  a1 : ∀ (k : Fin 3), Continuous (F k);  a2 : ∀ (k : Fin 3), Continuous (d k)
  --> a3 : ∀ (k : Fin 3) (y : Space), HasDerivAt (fun t => F k (y + t • EuclideanSpace.single k 1)) (d k y) 0
  --> a4 : ∀ (y : Space), U y ≤ ∑ k, (d k y - F k y ^ 2) / 2
  have cf:=s.continuous
  --> cf : Continuous f
  let w (i k) (x:X):=d k (x i)*f x^2/2+F k (x i)*f x*D f i k x
  have q (i k):I (w i k) 0:=by
    have cd:=Dc s i k
    --> cd : Continuous (D f i k)
    have u:Integrable (w i k):=ic s c (by unfold w;fun_prop) (by intro x h;/-> x : X;  h : f x = 0  ⊢ w i k x = 0 -/ simp [w,h])
    have v:Integrable fun x:X=>F k (x i)*f x^2/2:=ic s c (by fun_prop) (by intro x h;/-> x : X;  h : f x = 0  ⊢ F k (x i) * f x ^ 2 / 2 = 0 -/ simp [h])
    have:=integral_bilinear_hasLineDerivAt_right_eq_neg_left_of_integrable (μ:=volume) (B:=ContinuousLinearMap.mul ℝ ℝ) (f:=fun _:X=>1) (f':=fun _=>0) (g:=fun x=>F k (x i)*f x^2/2) (g':=w i k) (v:=ev i k) (by simp) (by simpa using u) (by simpa using v) (fun x _=>hasDerivAt_const (0:ℝ) (1:ℝ)) fun x _=>by
      --> x : X;  x✝ : x ∈ tsupport fun x => 1
      --> ⊢ HasLineDerivAt ℝ (fun x => F k (x i) * f x ^ 2 / 2) (w i k x) x (ev i k)
      have b:HasDerivAt (fun t:ℝ=>F k ((x+t•ev i k) i)) (d k (x i)) 0:=by simpa [ev] using a3 k (x i)
      exact ((b.fun_mul ((Dl s i k x).fun_pow 2)).div_const 2).congr_deriv (by simp [w];/-> ⊢ (d k (x i) * f x ^ 2 + F k (x i) * (2 * f x * D f i k x)) / 2 = d k (x i) * f x ^ 2 / 2 + F k (x i) * f x * D f i k x -/ ring)
    --> this : ∫ (x : X), ((ContinuousLinearMap.mul ℝ ℝ) 1) (w i k x) = -∫ (x : X), ((ContinuousLinearMap.mul ℝ ℝ) 0) (F k (x i) * f x ^ 2 / 2)
    exact ⟨u,by simpa using this⟩
  refine ⟨_,(Is univ fun i _=>Is univ fun k _=>q i k).eq (fun _=>rfl) (by simp),fun x=>?_⟩
  --> x : X  ⊢ (∑ i, U (x i)) * f x ^ 2 ≤ ∑ i, ∑ k, D f i k x ^ 2 / 2 + ∑ i, ∑ i_1, w i i_1 x
  simp only [sum_mul,←sum_add_distrib]
  --> ⊢ ∑ i, U (x i) * f x ^ 2 ≤ ∑ x_1, ∑ x_2, (D f x_1 x_2 x ^ 2 / 2 + w x_1 x_2 x)
  refine sum_le_sum fun i _=>(mul_le_mul_of_nonneg_right (a4 _) (sq_nonneg _)).trans ?_
  --> i : Fin 5;  x✝ : i ∈ univ
  --> ⊢ (∑ k, (d k (x i) - F k (x i) ^ 2) / 2) * f x ^ 2 ≤ ∑ x_1, (D f i x_1 x ^ 2 / 2 + w i x_1 x)
  rw [sum_mul];/-> ⊢ ∑ i_1, (d i_1 (x i) - F i_1 (x i) ^ 2) / 2 * f x ^ 2 ≤ ∑ x_1, (D f i x_1 x ^ 2 / 2 + w i x_1 x) -/ exact sum_le_sum fun k _=>by unfold w;/-> k : Fin 3;  x✝ : k ∈ univ  ⊢ (d k (x i) - F k (x i) ^ 2) / 2 * f x ^ 2 ≤ D f i k x ^ 2 / 2 + (d k (x i) * f x ^ 2 / 2 + F k (x i) * f x * D f i k x) -/ linarith [sq_nonneg (D f i k x+F k (x i)*f x)]
def ds (e:ℝ) (A y:Space):=√(‖y-A‖^2+e)
lemma dp {e} (h:0<e) (A y):0<ds e A y:=by unfold ds;positivity
lemma dl {e} (h:0<e) (A y):‖y-A‖≤ds e A y:=le_sqrt_of_sq_le (by linarith)
lemma dt {e d} {A B:Space} (h:0<e) (a:d≤‖A-B‖) (y):d≤ds e A y+ds e B y:=by
  linarith [dl h A y,dl h B y,norm_sub_le_norm_sub_add_norm_sub A y B,norm_sub_rev A y]
def UU (p q:ℝ→ℝ) (s:ℝ):=q s/2+p s/s-p s^2/2
lemma rad {p q:ℝ→ℝ} (d:∀ s,HasDerivAt p (q s) s) (c:Continuous q) (m:∀ s,0<s→0≤p s-s*q s) {e} (h:0<e) (A):Fld (fun k y=>p (ds e A y)/ds e A y*(y k-A k)) fun y=>UU p q (ds e A y):=by
  have cp:Continuous p:=continuous_iff_continuousAt.2 fun s=>(d s).continuousAt
  have cs:Continuous (ds e A):=by unfold ds;/-> ⊢ Continuous fun y => √(‖y - A‖ ^ 2 + e) -/ fun_prop
  have n (y):=(dp h A y).ne'
  --> n : ∀ (y : Space), ds e A y ≠ 0
  refine ⟨fun k y=>p (ds e A y)/ds e A y+(q (ds e A y)-p (ds e A y)/ds e A y)*((y k-A k)/ds e A y)^2,fun k=>by fun_prop (disch:=exact n),fun k=>by fun_prop (disch:=exact n),fun k y=>?_,fun y=>?_⟩
  --> k : Fin 3;  y : Space
  --> ⊢ HasDerivAt (fun t => … k (y + t • EuclideanSpace.single k 1)) ((fun k y => p (ds e A y) / ds e A y + (q (ds e A y) - p (ds e A y) / ds e A y) * ((y.ofLp k - A.ofLp k) / ds e A y) ^ 2) k y) 0
  · have a:HasDerivAt (fun t:ℝ=>ds e A (y+t•EuclideanSpace.single k (1:ℝ))) ((y k-A k)/ds e A y) 0:=(((nd y A k).add_const e).sqrt (by positivity)).congr_deriv (by simp [ds];/-> ⊢ 2 * (y.ofLp k - A.ofLp k) / (2 * √(‖y - A‖ ^ 2 + e)) = (y.ofLp k - A.ofLp k) / √(‖y - A‖ ^ 2 + e) -/ field_simp)
    have b:HasDerivAt (fun t:ℝ=>(y+t•EuclideanSpace.single k (1:ℝ):Space) k-A k) 1 0:=by simpa using (hasDerivAt_id' (0:ℝ)).const_add (y k)
    exact ((((d _).comp 0 a).fun_div a (n _)).fun_mul b).congr_deriv (by have:=n y;simp;field_simp;/-> this : ds e A y ≠ 0  ⊢ (y.ofLp k - A.ofLp k) ^ 2 * (q (ds e A y) * ds e A y - p (ds e A y)) + ds e A y ^ 2 * p (ds e A y) = ds e A y ^ 2 * p (ds e A y) + (y.ofLp k - A.ofLp k) ^ 2 * (q (ds e A y) * ds e A y - p (ds e A y)) -/ ring)
  --> y : Space
  --> ⊢ (fun y => UU p q (ds e A y)) y ≤ ∑ k, ((fun k y => p (ds e A y) / ds e A y + (q (ds e A y) - p (ds e A y) / ds e A y) * ((y.ofLp k - A.ofLp k) / ds e A y) ^ 2) k y - … k y ^ 2) / 2
  have a:ds e A y^2=‖y-A‖^2+e:=sq_sqrt (by positivity)
  have b:=dp h A y
  --> b : 0 < ds e A y
  simp only [ns,Fin.sum_univ_three,PiLp.sub_apply,UU] at a ⊢
  --> a : ds e A y ^ 2 = (y.ofLp 0 - A.ofLp 0) ^ 2 + (y.ofLp 1 - A.ofLp 1) ^ 2 + (y.ofLp 2 - A.ofLp 2) ^ 2 + e
  --> ⊢ (long)
  generalize ds e A y=s at a b
  --> s : ℝ
  --> a : s ^ 2 = (y.ofLp 0 - A.ofLp 0) ^ 2 + (y.ofLp 1 - A.ofLp 1) ^ 2 + (y.ofLp 2 - A.ofLp 2) ^ 2 + e
  --> b : 0 < s
  --> ⊢ q s / 2 + p s / s - p s ^ 2 / 2 ≤ (p s / s + (q s - p s / s) * ((y.ofLp 0 - A.ofLp 0) / s) ^ 2 - (p s / s * (y.ofLp 0 - A.ofLp 0)) ^ 2) / 2 + (p s / s + (q s - p s / s) * ((y.ofLp 1 - A.ofLp 1) / s) ^ 2 - (p s / s * (y.ofLp 1 - A.ofLp 1)) ^ 2) / 2 + (p s / s + (q s - p s / s) * ((y.ofLp 2 - A.ofLp 2) / s) ^ 2 - (p s / s * (y.ofLp 2 - A.ofLp 2)) ^ 2) / 2
  have u:=m s b
  --> u : 0 ≤ p s - s * q s
  have v:0≤e*((p s-s*q s)/s+p s^2)/s^2/2:=by positivity
  rw [←sub_eq_iff_eq_add'] at a
  --> a : s ^ 2 - ((y.ofLp 0 - A.ofLp 0) ^ 2 + (y.ofLp 1 - A.ofLp 1) ^ 2 + (y.ofLp 2 - A.ofLp 2) ^ 2) = e
  rw [←sub_nonneg];refine v.trans_eq ?_;rw [←a];field_simp;ring
lemma md (s:ℝ):HasDerivAt (fun s:ℝ=>max s 0^2) (2*max s 0) s := …  -- left out, as it's proved elsewhere
lemma reg {f} (s:Sm f) (c:HasCompactSupport f) (L:List (ℝ×Space)) (i):∃ J:ℝ→ℝ,Tendsto J (𝓝[>] 0) (𝓝 0)∧∀ e,0<e→I (fun x:X=>((L.map fun n=>n.1/‖x i-n.2‖).sum-(L.map fun n=>n.1/ds e n.2 (x i)).sum)*f x^2) (J e):=by
  induction L with
  --> ⊢ ∃ J, Tendsto J (𝓝[>] 0) (𝓝 0) ∧ ∀ (e : ℝ), 0 < e → I (fun x => ((List.map (fun n => n.1 / ‖x i - n.2‖) []).sum - (List.map (fun n => n.1 / ds e n.2 (x i)) []).sum) * f x ^ 2) (J e)
  | nil => exact ⟨fun _=>0,tendsto_const_nhds,by simp [I]⟩
  | cons n L h =>
    --> n : ℝ × Space
    --> h : ∃ J, Tendsto J (𝓝[>] 0) (𝓝 0) ∧ ∀ (e : ℝ), 0 < e → I (fun x => ((List.map (fun n => n.1 / ‖x i - n.2‖) L).sum - (List.map (fun n => n.1 / ds e n.2 (x i)) L).sum) * f x ^ 2) (J e)
    --> ⊢ ∃ J, Tendsto J (𝓝[>] 0) (𝓝 0) ∧ ∀ (e : ℝ), 0 < e → I (fun x => ((List.map (fun n => n.1 / ‖x i - n.2‖) (n :: L)).sum - (List.map (fun n => n.1 / ds e n.2 (x i)) (n :: L)).sum) * f x ^ 2) (J e)
    obtain ⟨J,j,k⟩:=h
    --> J : ℝ → ℝ;  j : Tendsto J (𝓝[>] 0) (𝓝 0)
    --> k : ∀ (e : ℝ), 0 < e → I (fun x => ((List.map (fun n => n.1 / ‖x i - n.2‖) L).sum - (List.map (fun n => n.1 / ds e n.2 (x i)) L).sum) * f x ^ 2) (J e)
    have cf:=s.continuous
    --> cf : Continuous f
    have a:=iw s c (w:=fun x=>‖x i-n.2‖⁻¹) (by simpa only [inv_mul_eq_div] using (GN (fun _=>one_pos) 0 i n.2).1)
    --> a : Integrable (fun x => ‖x i - n.2‖⁻¹ * f x ^ 2) volume
    have z:∀ᵐ x:X,0<‖x i-n.2‖:=(Measure.ae_eval_ne (fun _:Fin 5=>(volume:Measure Space)) i n.2).mono fun x h=>norm_pos_iff.2 (sub_ne_zero.2 h)
    let w (e) (x:X):=(ds e n.2 (x i))⁻¹*f x^2
    have m (e):AEStronglyMeasurable (w e) volume:=Measurable.aestronglyMeasurable (by unfold w ds;/-> e : ℝ  ⊢ Measurable fun x => (√(‖x i - n.2‖ ^ 2 + e))⁻¹ * f x ^ 2 -/ fun_prop)
    have b (e) (h:0<e):∀ᵐ x:X,‖w e x‖≤‖x i-n.2‖⁻¹*f x^2:=z.mono fun x z=>by
      --> e : ℝ;  h : 0 < e;  x : X;  z : 0 < ‖x i - n.2‖  ⊢ ‖w e x‖ ≤ ‖x i - n.2‖⁻¹ * f x ^ 2
      have:=dp h n.2 (x i);unfold w;rw [norm_of_nonneg (by positivity)];gcongr;/-> this : 0 < ds e n.2 (x i)  ⊢ ‖x i - n.2‖ ≤ ds e n.2 (x i) -/ exact dl h _ _
    have t:=tendsto_integral_filter_of_dominated_convergence (l:=𝓝[>] (0:ℝ)) (f:=fun x:X=>‖x i-n.2‖⁻¹*f x^2) _ (.of_forall m) (eventually_nhdsWithin_of_forall b) a (z.mono fun x z=>
      ((((show Continuous fun e=>ds e n.2 (x i) by unfold ds;fun_prop).tendsto' 0 ‖x i-n.2‖ (by simp [ds])).inv₀ z.ne').mul_const _).mono_left nhdsWithin_le_nhds)
    --> t : Tendsto (fun n => ∫ (a : X), w n a ∂volume) (𝓝[>] 0) (𝓝 (∫ (a : X), ‖a i - n.2‖⁻¹ * f a ^ 2 ∂volume))
    refine ⟨fun e=>n.1*((∫ x:X,‖x i-n.2‖⁻¹*f x^2)-∫ x,w e x)+J e,by simpa using ((show Tendsto (fun e=>(∫ x:X,‖x i-n.2‖⁻¹*f x^2)-∫ x,w e x) (𝓝[>] 0) (𝓝 0) from (t.const_sub _).mono_right (le_of_eq (congrArg nhds (sub_self _)))).const_mul n.1).add j,fun e h=>?_⟩
    --> e : ℝ;  h : 0 < e
    --> ⊢ I … ((fun e => n.1 * ((∫ (x : X), ‖x i - n.2‖⁻¹ * f x ^ 2) - ∫ (x : X), w e x) + J e) e)
    exact (((I.sub ⟨a,rfl⟩ ⟨a.mono' (m e) (b e h),rfl⟩).mul n.1).add (k e h)).eq (fun x=>by simp [w];ring) rfl
lemma ane (i j:Fin 5):∀ᵐ x:X,i≠j→x i≠x j := …  -- left out, as it's much like another proof
def pe : List ℚ→ℝ→ℝ
  | [],_=>0
  | a::l,s=>a+s*pe l s
def ml (a b:ℚ) : List ℚ→ℚ→List ℚ
  | [],c=>[c]
  | d::l,c=>(c+a*d)::ml a b l (b*d)
lemma mle (a b l c s):pe (ml a b l c) s=c+(a+b*s)*pe l s:=by
  induction l generalizing c with
  --> ⊢ pe (ml a b [] c) s = ↑c + (↑a + ↑b * s) * pe [] s
  | nil=>simp [ml,pe]
  --> d : ℚ;  h : ∀ (c : ℚ), pe (ml a b l c) s = ↑c + (↑a + ↑b * s) * pe l s
  --> ⊢ pe (ml a b (d :: l) c) s = ↑c + (↑a + ↑b * s) * pe (d :: l) s
  | cons d l h=>simp [ml,pe,h];/-> ⊢ ↑c + ↑a * ↑d + s * (↑b * ↑d + (↑a + ↑b * s) * pe l s) = ↑c + (↑a + ↑b * s) * (↑d + s * pe l s) -/ ring
def be : List ℚ→ℝ→ℝ→ℝ
  | [],_,_=>0
  | a::l,x,y=>a*y^l.length+x*be l x y
lemma bp (l:List ℚ) (h:∀ a∈l,0≤a) {x y:ℝ} (u:0≤x) (v:0≤y):0≤be l x y:=by
  induction l with
  --> h : ∀ a ∈ [], 0 ≤ a  ⊢ 0 ≤ be [] x y
  | nil=>simp [be]
  | cons a l i=>
    --> a : ℚ;  i : (∀ a ∈ l, 0 ≤ a) → 0 ≤ be l x y;  h : ∀ a_1 ∈ a :: l, 0 ≤ a_1  ⊢ 0 ≤ be (a :: l) x y
    obtain ⟨b,c⟩:=List.forall_mem_cons.1 h
    --> b : 0 ≤ a;  c : ∀ x ∈ l, 0 ≤ x
    have:=i c
    --> this : 0 ≤ be l x y
    rw [be];/-> ⊢ 0 ≤ ↑a * y ^ l.length + x * be l x y -/ positivity
def pad : List ℚ→List ℚ→List ℚ
  | [],m=>m
  | a::l,m=>(a+m.headD 0)::pad l m.tail
lemma pade (l m s):pe (pad l m) s=pe l s+pe m s:=by
  induction l generalizing m with
  | nil=>simp [pad,pe]
  | cons d l h=>cases m <;> simp [pad,pe,h] <;> ring
def pw (b:ℚ):ℕ→List ℚ
  | 0=>[1]
  | n+1=>ml b (-1) (pw b n) 0
lemma pwe (b n s):pe (pw b n) s=(b-s)^n:=by
  induction n with
  --> ⊢ pe (pw b 0) s = (↑b - s) ^ 0
  | zero=>simp [pw,pe]
  --> h : pe (pw b n) s = (↑b - s) ^ n  ⊢ pe (pw b (n + 1)) s = (↑b - s) ^ (n + 1)
  | succ n h=>rw [pw,mle,h];push_cast;/-> ⊢ 0 + (↑b + -1 * s) * (↑b - s) ^ n = (↑b - s) ^ (n + 1) -/ ring
def bl (a b:ℚ):List ℚ→List ℚ
  | []=>[]
  | c::l=>pad (ml c 0 (pw b l.length) 0) (ml (-a) 1 (bl a b l) 0)
lemma ble (a b l s):pe (bl a b l) s=be l (s-a) (b-s):=by
  induction l with
  --> ⊢ pe (bl a b []) s = be [] (s - ↑a) (↑b - s)
  | nil=>rfl
  --> c : ℚ;  h : pe (bl a b l) s = be l (s - ↑a) (↑b - s)
  --> ⊢ pe (bl a b (c :: l)) s = be (c :: l) (s - ↑a) (↑b - s)
  | cons c l h=>rw [bl,pade,mle,mle,pwe,h,be];push_cast;/-> ⊢ 0 + (↑c + 0 * s) * (↑b - s) ^ l.length + (0 + (-↑a + 1 * s) * be l (s - ↑a) (↑b - s)) = ↑c * (↑b - s) ^ l.length + (s - ↑a) * be l (s - ↑a) (↑b - s) -/ ring
lemma cert (a b:ℚ) (l:List ℚ) {p} {s:ℝ} (h:(∀ c∈l,0≤c)∧bl a b l=ml 1 0 p 0) (u:a ≤ s) (v:s≤b):0≤pe p s:=by
  have:=bp l h.1 (sub_nonneg.2 u) (sub_nonneg.2 v)
  --> this : 0 ≤ be l (s - ↑a) (↑b - s)
  rw [←ble,h.2,mle] at this;/-> this : 0 ≤ ↑0 + (↑1 + ↑0 * s) * pe p s -/ simpa using this
lemma m0B (s:ℝ) (a:(0:ℝ)≤ s) (b:s≤(27/20:ℝ)):0≤pe [5, 0, 2773961626142867/1458000000000000, -6433465607389/125000000000, 518416782131811/800000000000, -2262432924930731/500000000000, 7880095614740849/400000000000, -112363925333562237/2000000000000, 430523824940740433/4000000000000, -13905410485040927/100000000000, 95233126823330391/800000000000, -25701732558756413/400000000000, 38831185573656883/2000000000000, -1761615048747/781250000, -568045204519/5000000000] s:=by
  rcases le_total s (27/40:ℝ) with b|a
  --> b : s ≤ 27 / 40
  · skip
    exact cert (0) (27/40) [134217728000000000000000/109418989131512359209, 1879048192000000000000000/109418989131512359209, 4079027641562918354419712/36472996377170786403, 243547948317403799269408768/547094945657561796045, 674124940168640406823829504/547094945657561796045, 11231038942281687102646583296/4559124547146348300375, 3365035568849798710216603648/911824909429269660075, 482627797244424672235378832128/113978113678658707509375, 708218466829279683059942695312/189963522797764512515625, 4278547532223369946702120323344/1709671705179880612640625, 43205529150038606516871141233759/34193434103597612252812500, 106394172916626586777988136829907/227956227357317415018750000, 16336210703149402309204213701416443/136773736414390449011250000000, 51878531251132401937841552691751/2735474728287808980225000000, 256929110163222916827799230723919/182364981885853932015000000000] (by decide +kernel) (by push_cast;linarith) (by push_cast;/-> ⊢ s ≤ 27 / 40 -/ linarith)
  --> a : 27 / 40 ≤ s
  · skip
    exact cert (27/40) (27/20) [256929110163222916827799230723919/182364981885853932015000000000, 2801584750871061156491706210614749/136773736414390449011250000000, 634525571707904536133312839659001/4559124547146348300375000000, 3335860091850961811487231026907247/5698905683932935375468750000, 11625357794160629273720215373680259/6838686820719522450562500000, 3418531607279571766772451554997943/949817613988822562578125000, 452495231339118607785336990661207/79151467832401880214843750, 491473429343531314980807312413138/71236321049161692193359375, 1497575801661904964171125345660867/237454403497205640644531250, 303260899492967720561651761032298/71236321049161692193359375, 2147426612942818943101072769657084/1068544815737425382900390625, 224251625254190299931040077362544/356181605245808460966796875, 2149098520929529646280629293528/14247264209832338438671875, 36212644544576775503874956520224/1068544815737425382900390625, 0] (by decide +kernel) (by push_cast;linarith) (by push_cast;/-> ⊢ s ≤ 27 / 20 -/ linarith)
def pB (s:ℝ):=max ((27/20:ℝ)-s) 0^2*(((((((((((((43695784963/5000000000:ℝ)*s+(2115013290797/10000000000:ℝ))*s+(-2419854829631/2000000000:ℝ))… (a table of numbers)
def qB (s:ℝ):=max ((27/20:ℝ)-s) 0^2*(131087354889*s^11/1250000000 + 23265146198767*s^10/10000000000 - 2419854829631*s^9/200000000 + 49917023… (a table of numbers)
lemma dB (s):HasDerivAt pB (qB s) s:=(((md _).comp s ((hasDerivAt_id' s).const_sub (27/20:ℝ))).fun_mul (((((((((((((((((((((((((hasDerivAt_const s (43695784963/5000000000:ℝ)).fun_mul (hasDerivAt_id' s)).add_const (2115013290797/10000000000:ℝ)).fun_mul (hasDerivAt_id' s)).add_const (-2419854829631/2000000000:ℝ)).fun_mul (hasDerivAt_id' s)).add_const (5546335894879/2000000000:ℝ)).fun_mul (hasDerivAt_id' s)).add_const (-35341769983191/10000000000:ℝ)).fun_mul (hasDerivAt_id' s)).add_const (27853866266311/10000000000:ℝ)).fun_mul (hasDerivAt_id' s)).add_const (-7071347097001/5000000000:ℝ)).fun_mul (hasDerivAt_id' s)).add_const (2343829425239/5000000000:ℝ)).fun_mul (hasDerivAt_id' s)).add_const (-193747801769/2000000000:ℝ)).fun_mul (hasDerivAt_id' s)).add_const (9581940361/625000000:ℝ)).fun_mul (hasDerivAt_id' s)).add_const (9698370833/5000000000:ℝ)).fun_mul (hasDerivAt_id' s)).add_const (30300445867/10000000000:ℝ)).fun_mul (hasDerivAt_id' s)).add_const (2000/729:ℝ))).congr_deriv (by simp only [qB,Function.comp];ring)
lemma zB {s} (h:(27/20:ℝ)≤ s):pB s=0∧qB s=0:=by simp [pB,qB,h]
lemma uB {s} (h:(27/20:ℝ)≤ s):UU pB qB s=0:=by simp [UU,zB h]
lemma mB (s) (a:0<s):0≤pB s-s*qB s:=by
  rcases le_total s (27/20:ℝ) with h|h
  --> h : s ≤ 27 / 20
  · simp only [pB,qB,max_eq_left (sub_nonneg.2 h)];exact (m0B s a.le h).trans_eq (by simp only [pe];push_cast;ring)
  --> h : 27 / 20 ≤ s
  · simp [zB h]
lemma m0H (s:ℝ) (a:(0:ℝ)≤ s) (b:s≤(539/1000:ℝ)):0≤pe [1, 0, 36565776946960495501/726302500000000000, -912252412434136807/500000000000000, 33628726157159103153/1250000000000000, -10449493936578625169/50000000000000, 75509691435392747203/80000000000000, -1598816213088519713997/625000000000000, 40868494430364392123157/10000000000000000, -2207637515132032409/625000000000, 12664742820320979/10000000000] s := …  -- left out, as it's much like another proof
def pH (s:ℝ):=max ((539/1000:ℝ)-s) 0^2*(((((((((-1407193646702331/10000000000:ℝ)*s+(362290034889869/1250000000:ℝ))*s+(-92205911234843/400000… (a table of numbers)
def qH (s:ℝ):=max ((539/1000:ℝ)-s) 0^2*(-1407193646702331*s^7/1250000000 + 2536030244229083*s^6/1250000000 - 276617733704529*s^5/200000000 +… (a table of numbers)
lemma dH (s):HasDerivAt pH (qH s) s:=(((md _).comp s ((hasDerivAt_id' s).const_sub (539/1000:ℝ))).fun_mul (((((((((((((((((hasDerivAt_const s (-1407193646702331/10000000000:ℝ)).fun_mul (hasDerivAt_id' s)).add_const (362290034889869/1250000000:ℝ)).fun_mul (hasDerivAt_id' s)).add_const (-92205911234843/400000000:ℝ)).fun_mul (hasDerivAt_id' s)).add_const (18730753759609/200000000:ℝ)).fun_mul (hasDerivAt_id' s)).add_const (-26057602474431/1250000000:ℝ)).fun_mul (hasDerivAt_id' s)).add_const (2567006743967/1000000000:ℝ)).fun_mul (hasDerivAt_id' s)).add_const (-721012279/5000000:ℝ)).fun_mul (hasDerivAt_id' s)).add_const (110327988177/10000000000:ℝ)).fun_mul (hasDerivAt_id' s)).add_const (1000000/290521:ℝ))).congr_deriv (by simp only [qH,Function.comp];ring)
lemma zH {s} (h:(539/1000:ℝ)≤ s):pH s=0∧qH s=0:=by simp [pH,qH,h]
lemma uH {s} (h:(539/1000:ℝ)≤ s):UU pH qH s=0:=by simp [UU,zH h]
lemma mH (s) (a:0<s):0≤pH s-s*qH s:=by
  rcases le_total s (539/1000:ℝ) with h|h
  --> h : s ≤ 539 / 1000
  · simp only [pH,qH,max_eq_left (sub_nonneg.2 h)];exact (m0H s a.le h).trans_eq (by simp only [pe];push_cast;ring)
  --> h : 539 / 1000 ≤ s
  · simp [zH h]
lemma c1 (s:ℝ) (a:(0:ℝ)≤ s) (b:s≤(27/20:ℝ)):0≤pe [17288154279199413170911/9000000000000000000000, -90868885869541077555609277/1002375000000000000000000, 71405795506934038675785129460503130609201/39204000000000000000000000000000000000, -1060056552274907794812277950561988500899452531/52396146000000000000000000000000000000000, 218391978049951224086996764855633739432666358481/1556165536200000000000000000000000000000000, … (the rest is mostly numbers)
lemma c2 (s:ℝ) (a:(0:ℝ)≤ s) (b:s≤(539/1000:ℝ)):0≤pe [18304730081776240889/10780000000000000000, -291058168240376428621057/2905210000000000000000, 135432085442971755864892010614007138276631/58104200000000000000000000000000000000, -108989846604854866867098023296181141086537/3914770475000000000000000000000000000, 161231862959658640176316300932041603398958721521/844024514410000000000000000000000000000000, -252868301686134810730501549264049776567463/330137500000000000000000000000000000, … (the rest is mostly numbers)
lemma c3 (s:ℝ) (a:(27/20:ℝ)≤ s) (b:s≤(33/10:ℝ)):0≤pe [-5, 46447983/4000000, -9829661/1100000, 32497349/21780000, 6051713/3993000, -446252617/474368400, 9794680/39135393, -48973400/1291467969, 139924000/42618442977, -174905000/1406408618241] s:=by
  exact cert (27/20) (33/10) [12791485589006581400/44742777930955442588679, 1733296741364873200/451947251827832753421, 205264413781600/10289535137122527, 2410598994339200/30868605411367581, 2143763284235600/10289535137122527, 2850251049706400/8418710566736613, 22942689280000/69576120386253, 13148200960000/69576120386253, 4115955200000/69576120386253, 1648286720000/208728361158759] (by decide +kernel) (by push_cast;linarith) (by push_cast;/-> ⊢ s ≤ 33 / 10 -/ linarith)
lemma c4 (s:ℝ) (a:(0:ℝ)≤ s) (b:s≤(33/5:ℝ)):0≤pe [1, -34981/10000, 34981/8250, -244867/108900, 244867/359370, -1224335/9487368, 1224335/78270786, -6121675/5165871876, 4372625/85236885954, -21863125/22502537891856] s := …  -- left out, as it's much like another proof
def A0:Space:=!₂[0.286,0.973,0]
def A1:Space:=!₂[-1.444,0.214,0]
lemma n01:(944587/500000:ℝ)≤‖A0-A1‖∧‖A0-A1‖≤(236147/125000:ℝ):=by
  constructor <;> apply le_of_sq_le_sq _ (by positivity) <;> rw [ns] <;> simp [A1,A0,Fin.sum_univ_three] <;> norm_num
def A2:Space:=!₂[-0.65,-1.747,0]
lemma n02:(2876541/1000000:ℝ)≤‖A0-A2‖∧‖A0-A2‖≤(2876543/1000000:ℝ) := …  -- left out, as it's much like another proof
lemma n12:(423129/200000:ℝ)≤‖A1-A2‖∧‖A1-A2‖≤(2115647/1000000:ℝ) := …  -- left out, as it's much like another proof
def A3:Space:=!₂[0.665,-3.333,0]
lemma n03:(2161323/500000:ℝ)≤‖A0-A3‖∧‖A0-A3‖≤(540331/125000:ℝ) := …  -- left out, as it's much like another proof
lemma n13:(4126631/1000000:ℝ)≤‖A1-A3‖∧‖A1-A3‖≤(4126633/1000000:ℝ) := …  -- left out, as it's much like another proof
lemma n23:(2060247/1000000:ℝ)≤‖A2-A3‖∧‖A2-A3‖≤(2060249/1000000:ℝ) := …  -- left out, as it's much like another proof
def gg (s:ℝ):=max (1-s/(33/10)) 0^4
def vv (s:ℝ):=(34981/10000:ℝ)*((1243/400:ℝ)*gg s-gg s^2/2)
lemma gz {s} (h:3.3≤ s):gg s=0:=by rw [gg,max_eq_right (by linarith)];/-> ⊢ 0 ^ 4 = 0 -/ simp
lemma gn {s} (h:s≤3.3):gg s=(1-s/(33/10))^4:=by rw [gg,max_eq_left (by linarith)]
lemma rep {r s d:ℝ} (h:0<d) (l:d≤r+s):(34981/10000:ℝ)*(gg r*gg s)≤1/d:=by
  rcases le_total 3.3 r with a|a
  --> a : 3.3 ≤ r
  · simp [gz a,h.le]
  --> a : r ≤ 3.3
  rcases le_total 3.3 s with b|b
  --> b : 3.3 ≤ s
  · simp [gz b,h.le]
  --> b : s ≤ 3.3
  have p:=h.trans_le l
  --> p : 0 < r + s
  have q:gg r*gg s≤((1-(r+s)/(33/5))^2)^4:=by
    rw [gn a,gn b,←mul_pow];/-> ⊢ ((1 - r / (33 / 10)) * (1 - s / (33 / 10))) ^ 4 ≤ ((1 - (r + s) / (33 / 5)) ^ 2) ^ 4 -/ exact pow_le_pow_left₀ (mul_nonneg (by linarith) (by linarith)) (by linarith [sq_nonneg (r-s)]) 4
  refine (mul_le_mul_of_nonneg_left q (by norm_num)).trans (le_trans ?_ (one_div_le_one_div_of_le h l))
  --> ⊢ 34981 / 10000 * ((1 - (r + s) / (33 / 5)) ^ 2) ^ 4 ≤ 1 / (r + s)
  rw [le_div_iff₀ p];have z:=c4 _ p.le (by linarith);simp only [pe] at z;push_cast at z;/-> z : 0 ≤ 1 + (r + s) * (-34981 / 10000 + (r + s) * (34981 / 8250 + (r + s) * (-244867 / 108900 + (r + s) * (244867 / 359370 + (r + s) * (-1224335 / 9487368 + (r + s) * (1224335 / 78270786 + (r + s) * (-6121675 / 5165871876 + (r + s) * (4372625 / 85236885954 + (r + s) * (-21863125 / 22502537891856 + (r + s) * 0)))))))))  ⊢ 34981 / 10000 * ((1 - (r + s) / (33 / 5)) ^ 2) ^ 4 * (r + s) ≤ 1 -/ linarith only [z]
def hh (s:ℝ):=1/s-UU pH qH s
lemma hf {s} (d) (a:(539/1000:ℝ)≤d) (b:d≤ s):hh s≤1/d:=by
  rw [hh,uH (a.trans b),sub_zero];/-> ⊢ 1 / s ≤ 1 / d -/ exact one_div_le_one_div_of_le (by linarith) b
lemma hk {s} (a:0<s):hh s≤(739/250:ℝ):=by
  rcases le_total s (539/1000:ℝ) with h|h
  --> h : s ≤ 539 / 1000
  · rw [←sub_nonneg];refine (c2 s a.le h).trans_eq ?_
    simp only [pe];push_cast;simp only [hh,UU,pH,qH,max_eq_left (sub_nonneg.2 h)];field_simp;ring
  --> h : 539 / 1000 ≤ s
  · exact (hf _ le_rfl h).trans (by norm_num)
lemma one {s a b c:ℝ} (p:0<s) (pa:0<a) (pb:0<b) (pc:0<c) (_:1.889≤ s+a) (_:2.876≤ s+b) (_:4.322≤ s+c) (_:2.06≤a+b) (_:2.06≤a+c) (_:2.06≤b+c):(-73967/10000:ℝ)≤UU pB qB s-5/s+vv s-(hh a+hh b+hh c):=by
  rcases le_total s (27/20:ℝ) with h|h
  --> h : s ≤ 27 / 20
  · have w (x y z T:ℝ) (_:0<x) (_:0<y) (_:0<z) (h:0≤T*(x*y*z)-x*y-x*z-y*z):0≤T-1/x-1/y-1/z:=(div_nonneg h (show 0≤x*y*z by positivity)).trans_eq (by field_simp;/-> x y z T : ℝ;  x✝² : 0 < x;  x✝¹ : 0 < y;  x✝ : 0 < z;  h : 0 ≤ T * (x * y * z) - x * y - x * z - y * z  ⊢ x * (y * (T * z - 1) - z) - y * z = z * (y * (T * x - 1) - x) - x * y -/ ring)
    have:=w (1889/1000-s) (2876/1000-s) (4322/1000-s) (UU pB qB s-5/s+vv s-(-73967/10000:ℝ)) (by linarith) (by linarith) (by linarith) ((c1 s p.le h).trans_eq (by
      simp only [pe];push_cast;rw [vv,gn (by linarith)];simp only [UU,pB,qB,max_eq_left (sub_nonneg.2 h)];norm_num only;field_simp;ring))
    --> this : 0 ≤ UU pB qB s - 5 / s + vv s - -73967 / 10000 - 1 / (1889 / 1000 - s) - 1 / (2876 / 1000 - s) - 1 / (4322 / 1000 - s)
    linarith [@hf a (1889/1000-s) (by linarith) (by linarith),@hf b (2876/1000-s) (by linarith) (by linarith),@hf c (4322/1000-s) (by linarith) (by linarith)]
  --> h : 27 / 20 ≤ s
  have w (t:ℝ):t<1.03∨hh t≤0.975:=(lt_or_ge t 1.03).imp id fun h=>(hf _ (by norm_num) h).trans (by norm_num)
  have:hh a+hh b+hh c≤(739/250:ℝ)+1.95:=by
    rcases w a with _|_ <;> rcases w b with _|_ <;> rcases w c with _|_ <;> linarith [hk pa,hk pb,hk pc]
  have:5/s≤vv s-(-73967/10000:ℝ)-(739/250:ℝ)-1.95:=by
    rw [div_le_iff₀ p,vv];rcases le_total s 3.3 with l|l
    --> l : s ≤ 3.3
    --> ⊢ 5 ≤ (34981 / 10000 * (1243 / 400 * gg s - gg s ^ 2 / 2) - -73967 / 10000 - 739 / 250 - 1.95) * s
    · rw [gn l];have z:=c3 s h (by linarith);simp only [pe] at z;push_cast at z;linarith only [z]
    --> l : 3.3 ≤ s
    --> ⊢ 5 ≤ (34981 / 10000 * (1243 / 400 * gg s - gg s ^ 2 / 2) - -73967 / 10000 - 739 / 250 - 1.95) * s
    · rw [gz l];/-> ⊢ 5 ≤ (34981 / 10000 * (1243 / 400 * 0 - 0 ^ 2 / 2) - -73967 / 10000 - 739 / 250 - 1.95) * s -/ linarith
  rw [uB h];/-> ⊢ -73967 / 10000 ≤ 0 - 5 / s + vv s - (hh a + hh b + hh c) -/ linarith
lemma fld {e} (h:0<e):∃ F U,Fld F U∧∀ y,(-73967/10000:ℝ)≤U y+vv (ds e A0 y)-(nuclei.map fun n=>n.1/ds e n.2 y).sum:=by
  have b:=rad dB (by unfold qB;fun_prop) mB h A0
  --> b : Fld (fun k y => pB (ds e A0 y) / ds e A0 y * (y.ofLp k - A0.ofLp k)) fun y => UU pB qB (ds e A0 y)
  have a:=rad dH (by unfold qH;fun_prop) mH h
  --> a : ∀ (A : Space), Fld (fun k y => pH (ds e A y) / ds e A y * (y.ofLp k - A.ofLp k)) fun y => UU pH qH (ds e A y)
  have u {s t:ℝ} (x y:ℝ) (h:1.889≤ s+t):pB s/s*x*(pH t/t*y)=0:=by
    rcases le_total (27/20:ℝ) s with l|l
    --> l : 27 / 20 ≤ s
    · simp [zB l]
    --> l : s ≤ 27 / 20
    · simp [@zH t (by linarith)]
  have v {s t:ℝ} (x y:ℝ) (h:1.889≤ s+t):pH s/s*x*(pH t/t*y)=0:=by
    rcases le_total (539/1000:ℝ) s with l|l
    --> l : 539 / 1000 ≤ s
    · simp [zH l]
    --> l : s ≤ 539 / 1000
    · simp [@zH t (by linarith)]
  refine ⟨_,_,((b.add (a A1) fun k y=>?_).add (a A2) fun k y=>?_).add (a A3) fun k y=>?_,fun y=>?_⟩
  --> k : Fin 3;  y : Space
  --> ⊢ pB (ds e A0 y) / ds e A0 y * (y.ofLp k - A0.ofLp k) * (pH (ds e A1 y) / ds e A1 y * (y.ofLp k - A1.ofLp k)) = 0
  · apply u;/-> ⊢ 1.889 ≤ ds e A0 y + ds e A1 y -/ linarith only [dt h n01.1 y,dt h n02.1 y,dt h n12.1 y,dt h n03.1 y,dt h n13.1 y,dt h n23.1 y]
  --> k : Fin 3;  y : Space
  --> ⊢ (pB (ds e A0 y) / ds e A0 y * (y.ofLp k - A0.ofLp k) + pH (ds e A1 y) / ds e A1 y * (y.ofLp k - A1.ofLp k)) * (pH (ds e A2 y) / ds e A2 y * (y.ofLp k - A2.ofLp k)) = 0
  · rw [add_mul,u,v] <;> linarith only [dt h n01.1 y,dt h n02.1 y,dt h n12.1 y,dt h n03.1 y,dt h n13.1 y,dt h n23.1 y]
  --> k : Fin 3;  y : Space
  --> ⊢ (pB (ds e A0 y) / ds e A0 y * (y.ofLp k - A0.ofLp k) + pH (ds e A1 y) / ds e A1 y * (y.ofLp k - A1.ofLp k) + pH (ds e A2 y) / ds e A2 y * (y.ofLp k - A2.ofLp k)) * (pH (ds e A3 y) / ds e A3 y * (y.ofLp k - A3.ofLp k)) = 0
  · rw [add_mul,add_mul,u,v,v] <;> linarith only [dt h n01.1 y,dt h n02.1 y,dt h n12.1 y,dt h n03.1 y,dt h n13.1 y,dt h n23.1 y]
  --> y : Space
  --> ⊢ -73967 / 10000 ≤ UU pB qB (ds e A0 y) + UU pH qH (ds e A1 y) + UU pH qH (ds e A2 y) + UU pH qH (ds e A3 y) + vv (ds e A0 y) - …
  refine (one (dp h A0 y) (dp h A1 y) (dp h A2 y) (dp h A3 y) (by linarith only [dt h n01.1 y,dt h n02.1 y,dt h n12.1 y,dt h n03.1 y,dt h n13.1 y,dt h n23.1 y]) (by linarith only [dt h n01.1 y,dt h n02.1 y,dt h n12.1 y,dt h n03.1 y,dt h n13.1 y,dt h n23.1 y]) (by linarith only [dt h n01.1 y,dt h n02.1 y,dt h n12.1 y,dt h n03.1 y,dt h n13.1 y,dt h n23.1 y]) (by linarith only [dt h n01.1 y,dt h n02.1 y,dt h n12.1 y,dt h n03.1 y,dt h n13.1 y,dt h n23.1 y]) (by linarith only [dt h n01.1 y,dt h n02.1 y,dt h n12.1 y,dt h n03.1 y,dt h n13.1 y,dt h n23.1 y]) (by linarith only [dt h n01.1 y,dt h n02.1 y,dt h n12.1 y,dt h n03.1 y,dt h n13.1 y,dt h n23.1 y]) ).trans_eq ?_
  --> ⊢ UU pB qB (ds e A0 y) - 5 / ds e A0 y + vv (ds e A0 y) - (hh (ds e A1 y) + hh (ds e A2 y) + hh (ds e A3 y)) = …
  simp only [hh,nuclei,List.map,List.sum_cons,List.sum_nil,A0,A1,A2,A3];ring
lemma lower {f} (h:Mol.IsState f):(-172394559069/3200000000:ℝ)≤∫ x,en f x:=by
  obtain ⟨s,c,-,n⟩:=h
  --> s : ContDiff ℝ (↑⊤) f;  c : HasCompactSupport f;  n : ∫ (x : Fin 5 → Space), f x ^ 2 = 1
  choose J j k using reg s c nuclei
  --> J : Fin 5 → ℝ → ℝ;  j : ∀ (i : Fin 5), Tendsto (J i) (𝓝[>] 0) (𝓝 0)
  --> k : ∀ (i : Fin 5) (e : ℝ), 0 < e → I (fun x => ((List.map (fun n => n.1 / ‖x i - n.2‖) nuclei).sum - (List.map (fun n => n.1 / ds e n.2 (x i)) nuclei).sum) * f x ^ 2) (J i e)
  have t:=(tendsto_finset_sum univ fun i _=>j i).const_add (∫ x,en f x)
  --> t : Tendsto (fun x => (∫ (x : X), en f x) + ∑ c, J c x) (𝓝[>] 0) (𝓝 ((∫ (x : X), en f x) + ∑ c, 0))
  rw [sum_const_zero,add_zero] at t
  --> t : Tendsto (fun x => (∫ (x : X), en f x) + ∑ c, J c x) (𝓝[>] 0) (𝓝 (∫ (x : X), en f x))
  refine ge_of_tendsto t (eventually_nhdsWithin_of_forall fun e (h:0<e)=>?_)
  --> e : ℝ;  h : 0 < e  ⊢ -172394559069 / 3200000000 ≤ (∫ (x : X), en f x) + ∑ c, J c e
  obtain ⟨F,U,a,u⟩:=fld h
  --> F : Fin 3 → Space → ℝ;  U : Space → ℝ;  a : Fld F U
  --> u : ∀ (y : Space), -73967 / 10000 ≤ U y + vv (ds e A0 y) - (List.map (fun n => n.1 / ds e n.2 y) nuclei).sum
  obtain ⟨w,b,d⟩:=barta a s c
  --> w : X → ℝ;  b : I w 0;  d : ∀ (x : X), (∑ i, U (x i)) * f x ^ 2 ≤ ∑ i, ∑ k, D f i k x ^ 2 / 2 + w x
  have A:=((Ip n one_pos).mul (-172394559069/3200000000:ℝ)).sub b
  --> A : I (fun x => -172394559069 / 3200000000 * f x ^ 2 - w x) (-172394559069 / 3200000000 * 1 - 0)
  have B:=I.add ⟨iE s c,rfl⟩ (Is univ fun i _=>k i e h)
  --> B : I (fun x => en f x + ∑ i, ((List.map (fun n => n.1 / ‖x i - n.2‖) nuclei).sum - (List.map (fun n => n.1 / ds e n.2 (x i)) nuclei).sum) * f x ^ 2) ((∫ (x : X), en f x) + ∑ i, J i e)
  have:=integral_mono_ae A.1 B.1 (by
    --> ⊢ (fun x => -172394559069 / 3200000000 * f x ^ 2 - w x) ≤ᵐ[volume] fun x => en f x + ∑ i, ((List.map (fun n => n.1 / ‖x i - n.2‖) nuclei).sum - (List.map (fun n => n.1 / ds e n.2 (x i)) nuclei).sum) * f x ^ 2
    filter_upwards [ae_all_iff.2 fun i=>ae_all_iff.2 (ane i)] with x hx
    --> x : Fin 5 → Space;  hx : ∀ (i i_1 : Fin 5), i ≠ i_1 → x i ≠ x i_1
    --> ⊢ -172394559069 / 3200000000 * f x ^ 2 - w x ≤ en f x + ∑ i, ((List.map (fun n => n.1 / ‖x i - n.2‖) nuclei).sum - (List.map (fun n => n.1 / ds e n.2 (x i)) nuclei).sum) * f x ^ 2
    let r (i):=ds e A0 (x i)
    have p:∑ i,∑ j∈Iio i,(34981/10000:ℝ)*(gg (r i)*gg (r j))≤∑ i,∑ j∈Iio i,1/‖x i-x j‖:=sum_le_sum fun i _=>sum_le_sum fun j l=>rep (norm_pos_iff.2 (sub_ne_zero.2 (hx i j (mem_Iio.1 l).ne'))) (by
      --> i : Fin 5;  x✝ : i ∈ univ;  j : Fin 5;  l : j ∈ Iio i  ⊢ ‖x i - x j‖ ≤ r i + r j
      unfold r;/-> ⊢ ‖x i - x j‖ ≤ ds e A0 (x i) + ds e A0 (x j) -/ linarith [dl h A0 (x i),dl h A0 (x j),norm_sub_le_norm_sub_add_norm_sub (x i) A0 (x j),norm_sub_rev A0 (x j)])
    have q:∑ i,vv (r i)-(34981/10000:ℝ)*(1243/400:ℝ)^2/2≤∑ i,∑ j∈Iio i,(34981/10000:ℝ)*(gg (r i)*gg (r j)):=by
      simp only [←filter_gt_eq_Iio,sum_filter,Fin.sum_univ_five,vv,Fin.reduceLT,if_true,if_false]
      linarith only [sq_nonneg (gg (r 0)+gg (r 1)+gg (r 2)+gg (r 3)+gg (r 4)-(1243/400:ℝ))]
    have v:=sum_le_sum (s:=univ) fun i _=>u (x i)
    --> v : ∑ i, -73967 / 10000 ≤ ∑ i, (U (x i) + vv (ds e A0 (x i)) - (List.map (fun n => n.1 / ds e n.2 (x i)) nuclei).sum)
    have z:=mul_le_mul_of_nonneg_right (add_le_add (q.trans p) v) (sq_nonneg (f x))
    --> z : (∑ i, vv (r i) - 34981 / 10000 * (1243 / 400) ^ 2 / 2 + ∑ i, -73967 / 10000) * f x ^ 2 ≤ (∑ i, ∑ j < i, 1 / ‖x i - x j‖ + ∑ i, (U (x i) + vv (ds e A0 (x i)) - (List.map (fun n => n.1 / ds e n.2 (x i)) nuclei).sum)) * f x ^ 2
    simp only [en,coulomb,←sum_mul,sum_sub_distrib,sum_add_distrib,r,Fin.sum_const,nsmul_eq_mul,Nat.cast_ofNat] at z ⊢
    --> z : (∑ x_1, vv (ds e A0 (x x_1)) - … + 5 * (-73967 / 10000)) * f x ^ 2 ≤ (∑ i, ∑ j < i, 1 / ‖x i - x j‖ + (∑ x_1, U (x x_1) + ∑ x_1, vv (ds e A0 (x x_1)) - ∑ x_1, (List.map (fun n => n.1 / ds e n.2 (x x_1)) nuclei).sum)) * f x ^ 2
    --> ⊢ … ≤ ∑ i, ∑ k, D f i k x ^ 2 / 2 + (∑ x_1, ∑ j < x_1, 1 / ‖x x_1 - x j‖ - ∑ x_1, (List.map (fun n => n.1 / ‖x x_1 - n.2‖) nuclei).sum) * f x ^ 2 + (∑ x_1, (List.map (fun n => n.1 / ‖x x_1 - n.2‖) nuclei).sum - ∑ x_1, (List.map (fun n => n.1 / ds e n.2 (x x_1)) nuclei).sum) * f x ^ 2
    linarith only [z,d x])
  --> this : ∫ (x : Fin 5 → Space), -172394559069 / 3200000000 * f x ^ 2 - w x ≤ ∫ (x : Fin 5 → Space), en f x + ∑ i, ((List.map (fun n => n.1 / ‖x i - n.2‖) nuclei).sum - (List.map (fun n => n.1 / ds e n.2 (x i)) nuclei).sum) * f x ^ 2
  rw [A.2,B.2] at this;/-> this : -172394559069 / 3200000000 * 1 - 0 ≤ (∫ (x : X), en f x) + ∑ i, J i e -/ linarith
lemma nrb:(4213695773/625000000:ℝ)≤nuclearRepulsion nuclei∧nuclearRepulsion nuclei≤(4213720773/625000000:ℝ):=by
  rw [show nuclei=[(5,A0),(1,A1),(1,A2),(1,A3)] from rfl]
  --> ⊢ 4213695773 / 625000000 ≤ nuclearRepulsion [(5, A0), (1, A1), (1, A2), (1, A3)] ∧ nuclearRepulsion [(5, A0), (1, A1), (1, A2), (1, A3)] ≤ 4213720773 / 625000000
  simp only [nuclearRepulsion,List.map,List.sum_cons,List.sum_nil,mul_div_assoc]
  --> ⊢ 4213695773 / 625000000 ≤ 5 * (1 / ‖A0 - A1‖) + (5 * (1 / ‖A0 - A2‖) + (5 * (1 / ‖A0 - A3‖) + 0)) + (1 * (1 / ‖A1 - A2‖) + (1 * (1 / ‖A1 - A3‖) + 0) + (1 * (1 / ‖A2 - A3‖) + 0 + (0 + 0))) ∧ 5 * (1 / ‖A0 - A1‖) + (5 * (1 / ‖A0 - A2‖) + (5 * (1 / ‖A0 - A3‖) + 0)) + (1 * (1 / ‖A1 - A2‖) + (1 * (1 / ‖A1 - A3‖) + 0) + (1 * (1 / ‖A2 - A3‖) + 0 + (0 + 0))) ≤ 4213720773 / 625000000
  have:=one_div_le_one_div_of_le (by norm_num) n01.1
  --> this : 1 / ‖A0 - A1‖ ≤ 1 / (944587 / 500000)
  have:=one_div_le_one_div_of_le (by linarith [n01.1]) n01.2
  --> this : 1 / (236147 / 125000) ≤ 1 / ‖A0 - A1‖
  have:=one_div_le_one_div_of_le (by norm_num) n02.1
  --> this : 1 / ‖A0 - A2‖ ≤ 1 / (2876541 / 1000000)
  have:=one_div_le_one_div_of_le (by linarith [n02.1]) n02.2
  --> this : 1 / (2876543 / 1000000) ≤ 1 / ‖A0 - A2‖
  have:=one_div_le_one_div_of_le (by norm_num) n12.1
  --> this : 1 / ‖A1 - A2‖ ≤ 1 / (423129 / 200000)
  have:=one_div_le_one_div_of_le (by linarith [n12.1]) n12.2
  --> this : 1 / (2115647 / 1000000) ≤ 1 / ‖A1 - A2‖
  have:=one_div_le_one_div_of_le (by norm_num) n03.1
  --> this : 1 / ‖A0 - A3‖ ≤ 1 / (2161323 / 500000)
  have:=one_div_le_one_div_of_le (by linarith [n03.1]) n03.2
  --> this : 1 / (540331 / 125000) ≤ 1 / ‖A0 - A3‖
  have:=one_div_le_one_div_of_le (by norm_num) n13.1
  --> this : 1 / ‖A1 - A3‖ ≤ 1 / (4126631 / 1000000)
  have:=one_div_le_one_div_of_le (by linarith [n13.1]) n13.2
  --> this : 1 / (4126633 / 1000000) ≤ 1 / ‖A1 - A3‖
  have:=one_div_le_one_div_of_le (by norm_num) n23.1
  --> this : 1 / ‖A2 - A3‖ ≤ 1 / (2060247 / 1000000)
  have:=one_div_le_one_div_of_le (by linarith [n23.1]) n23.2
  --> this : 1 / (2060249 / 1000000) ≤ 1 / ‖A2 - A3‖
  constructor <;> linarith
theorem main : Facts → Claim (-47.1316) ∧ ¬Claim (-23.8689) := by
  intro F
  --> F : Facts
  have u:=F.2.2.2.1
  --> u : EE / NN < -30.6109
  have l:(-47.1316:ℝ)∈lowerBounds (Mol.energy '' setOf Mol.IsState):=by
    rintro _ ⟨f,h,rfl⟩;rw [enE h];/-> f : (Fin 5 → Space) → ℝ;  h : f ∈ setOf Mol.IsState  ⊢ -47.1316 ≤ (∫ (x : X), en f x) + nuclearRepulsion nuclei -/ linarith [lower h,nrb.1]
  have n:∃ f,Mol.IsState f:=by
    by_contra n;/-> n : ¬∃ f, Mol.IsState f  ⊢ False -/ linarith [upper F 0 fun f h=>(n ⟨f,h⟩).elim,nrb.2]
  refine ⟨le_csInf (Set.Nonempty.image _ n) l,fun h=>?_⟩
  --> h : Claim (-23.8689)  ⊢ False
  linarith [upper F (-23.8689) fun f s=>le_trans h (csInf_le ⟨_,l⟩ ⟨f,s,rfl⟩),nrb.2]
```
